# Unrestricted Hartree-Fock energy of CH₃F₂N: bounds proved in Lean

## Problem

I want rigorous lower and upper bounds on the unrestricted Hartree-Fock energy of the molecule CH₃F₂N (SMILES FCNF), in hartree. I mean the global infimum over 17 spin-up and 17 spin-down real orbitals, orthonormal within each spin, with no spatial symmetry imposed. The model is nonrelativistic, with no basis set. The nuclei are fixed points, and the energy includes their repulsion. The Lean file below gives their positions in bohr.

## Result

The exact value is between -348.518 and -292.494. The bounds differ by 16% of the size of the lower one.

## The claim in Lean 4

```lean
import Mathlib

open MeasureTheory

abbrev Space := EuclideanSpace ℝ (Fin 3)

/-- `N` quantum particles: their masses, their potential energy, and a condition on their wave function. -/
structure Particles (N : ℕ) where
  mass : Fin N → ℝ
  potential : (Fin N → Space) → ℝ
  Allowed : ((Fin N → Space) → ℝ) → Prop

def Particles.IsState {N : ℕ} (S : Particles N) (ψ : (Fin N → Space) → ℝ) : Prop :=
  ContDiff ℝ (⊤ : ℕ∞) ψ ∧ HasCompactSupport ψ ∧ S.Allowed ψ ∧ ∫ x, ψ x ^ 2 = 1

noncomputable def kinetic {N : ℕ} (mass : Fin N → ℝ) (ψ : (Fin N → Space) → ℝ)
    (x : Fin N → Space) : ℝ :=
  ∑ i, ∑ k, fderiv ℝ ψ x (Pi.single i (EuclideanSpace.single k 1)) ^ 2 / (2 * mass i)

noncomputable def Particles.energy {N : ℕ} (S : Particles N) (ψ : (Fin N → Space) → ℝ) : ℝ :=
  ∫ x, (kinetic S.mass ψ x + S.potential x * ψ x ^ 2)

noncomputable def Particles.groundEnergy {N : ℕ} (S : Particles N) : ℝ :=
  sInf (S.energy '' {ψ | S.IsState ψ})

/-- The Pauli principle for electrons, of which the first `up` have spin up and the rest spin down. -/
def Pauli {N : ℕ} (up : ℕ) (ψ : (Fin N → Space) → ℝ) : Prop :=
  ∀ i j : Fin N, i ≠ j → (i.val < up ↔ j.val < up) → ∀ x, ψ (x ∘ Equiv.swap i j) = -ψ x

/-- The Coulomb energy of electrons at `x`, among nuclei given as (charge, position). -/
noncomputable def coulomb {N : ℕ} (nuclei : List (ℝ × Space)) (x : Fin N → Space) : ℝ :=
  ∑ i, ((∑ j ∈ Finset.Iio i, 1 / ‖x i - x j‖) - (nuclei.map fun n => n.1 / ‖x i - n.2‖).sum)

/-- The Coulomb repulsion of the nuclei, with each pair counted once. -/
noncomputable def nuclearRepulsion : List (ℝ × Space) → ℝ
  | [] => 0
  | n :: rest => (rest.map fun m => n.1 * m.1 / ‖n.2 - m.2‖).sum + nuclearRepulsion rest

/-- `N` electrons, `up` of them with spin up, among fixed nuclei. -/
noncomputable def molecule (N up : ℕ) (nuclei : List (ℝ × Space)) : Particles N where
  mass _ := 1
  potential x := coulomb nuclei x + nuclearRepulsion nuclei
  Allowed := Pauli up

/-- The same particles, with a further condition on their wave function. -/
def Particles.restrict {N : ℕ} (S : Particles N) (P : ((Fin N → Space) → ℝ) → Prop) : Particles N :=
  { S with Allowed := fun ψ => S.Allowed ψ ∧ P ψ }

/-- The same particles, with `V` added to their potential energy. -/
def Particles.perturb {N : ℕ} (S : Particles N) (V : (Fin N → Space) → ℝ) : Particles N :=
  { S with potential := fun x => S.potential x + V x }

/-- The energy levels, by the min-max principle. They are counted from 0, with multiplicity. -/
noncomputable def Particles.level {N : ℕ} (S : Particles N) (k : ℕ) : ℝ :=
  sInf {E | ∃ ψ : Fin (k + 1) → (Fin N → Space) → ℝ, ∀ c : Fin (k + 1) → ℝ, ∑ a, c a ^ 2 = 1 →
    S.IsState (∑ a, c a • ψ a) ∧ S.energy (∑ a, c a • ψ a) ≤ E}

noncomputable def mean {N : ℕ} (f ψ : (Fin N → Space) → ℝ) : ℝ :=
  ∫ x, f x * ψ x ^ 2

/-- The value of `A` in the ground state, or its least value if there are several: the lower limit of
`A ψ` as the energy of `ψ` tends to the lowest. -/
noncomputable def Particles.groundValue {N : ℕ} (S : Particles N) (A : ((Fin N → Space) → ℝ) → ℝ) : ℝ :=
  sSup {a | ∃ ε > 0, ∀ ψ, S.IsState ψ → S.energy ψ ≤ S.groundEnergy + ε → a ≤ A ψ}

noncomputable def gradientEnergy (φ : Space → ℝ) : ℝ :=
  ∫ r, ∑ k, fderiv ℝ φ r (EuclideanSpace.single k 1) ^ 2 / 2

noncomputable def selfRepulsion (ρ : Space → ℝ) : ℝ :=
  (∫ r, ∫ r', ρ r * ρ r' / ‖r - r'‖) / 2

/-- The classical Coulomb energy of the nuclei and of electrons with the density `ρ`. -/
noncomputable def electrostatic (nuclei : List (ℝ × Space)) (ρ : Space → ℝ) : ℝ :=
  nuclearRepulsion nuclei + selfRepulsion ρ - ∫ r, (nuclei.map fun n => n.1 / ‖r - n.2‖).sum * ρ r

def AreOrbitals {n : ℕ} (φ : Fin n → Space → ℝ) : Prop :=
  (∀ i, ContDiff ℝ (⊤ : ℕ∞) (φ i) ∧ HasCompactSupport (φ i)) ∧
    ∀ i j, ∫ r, φ i r * φ j r = if i = j then 1 else 0

/-- The kinetic and exchange energy of the electrons of one spin. -/
noncomputable def oneSpin {n : ℕ} (φ : Fin n → Space → ℝ) : ℝ :=
  (∑ i, gradientEnergy (φ i)) - ∑ i, ∑ j, selfRepulsion (φ i * φ j)

/-- The energy of the Slater determinant with the spin-up orbitals `α` and the spin-down orbitals `β`. -/
noncomputable def hartreeFock {n m : ℕ} (nuclei : List (ℝ × Space)) (α : Fin n → Space → ℝ)
    (β : Fin m → Space → ℝ) : ℝ :=
  oneSpin α + oneSpin β + electrostatic nuclei fun r => (∑ i, α i r ^ 2) + ∑ i, β i r ^ 2

noncomputable def nuclei : List (ℝ × Space) :=
  [(9, !₂[-0.311, -1.01, 2.723]), (6, !₂[0.627, 0.891, 1.19]), (7, !₂[-0.579, 1.065, -1.183]),
   (9, !₂[0.292, -0.851, -2.826]), (1, !₂[0.301, 2.673, 2.194]), (1, !₂[2.647, 0.532, 0.936]),
   (1, !₂[-2.478, 0.745, -1.067])]

noncomputable def quantity : ℝ :=
  sInf {E | ∃ (α : Fin 17 → Space → ℝ) (β : Fin 17 → Space → ℝ),
    AreOrbitals α ∧ AreOrbitals β ∧ E = hartreeFock nuclei α β}

def Claim (bound : ℝ) : Prop :=
  bound ≤ quantity
```

## Numerical facts

These assertions were checked in ball arithmetic. The proof assumes them, as the proposition `Facts` about exact real numbers, with their definitions in the namespace `Numerics`. A body of `...` stands for an array in the certificate.

```python
# Left out here: 66 repetitive lines, which define qm_gauss_derivative, qm_gauss_coefficient, qm_boys_down, qm_hermite_coulomb, qm_expansion, qm_product, qm_overlap, qm_slopes, qm_triple, ZZ, XX.

def XN(a: Nat, k: Nat) -> Nat:
    return (6689 if k == 0 else 5990 if k == 1 else 9723) if a == 0 else (7627 if k == 0 else 7891 if k == 1 else 8190) if a == 1 else (6421 if k == 0 else 8065 if k == 1 else 5817) if a == 2 else (7292 if k == 0 else 6149 if k == 1 else 4174) if a == 3 else (7301 if k == 0 else 9673 if k == 1 else 9194) if a == 4 else (9647 if k == 0 else 7532 if k == 1 else 7936) if a == 5 else (4522 if k == 0 else 7745 if k == 1 else 5933)
EN = sum(ZZ(a)*ZZ(b)/sqrt(sum((XX(a,k)-XX(b,k))**2 for k in range(3))) for a in range(7) for b in range(a))

def ba(p: Nat) -> Real: ...
def bc(p: Nat, k: Nat) -> Real: ...
def co(i: Nat, p: Nat) -> Real: ...
@table(109,109)
def SS(p: Nat, q: Nat) -> Real:
    return prod(qm_overlap(ba(p),bc(p,k),0,ba(q),bc(q,k),0) for k in range(3))
@table(109,109)
def ee(p: Nat, q: Nat) -> Real:
    return ba(p)+ba(q)
@table(109,109)
def pf(p: Nat, q: Nat) -> Real:
    return pi/ee(p,q)*prod(qm_product(ba(p),bc(p,k),0,ba(q),bc(q,k),0,0) for k in range(3))
@table(109,109,3)
def pc(p: Nat, q: Nat, k: Nat) -> Real:
    return (ba(p)*bc(p,k)+ba(q)*bc(q,k))/ee(p,q)
def TT(p: Nat, q: Nat) -> Real:
    return sum(prod(qm_slopes(ba(p),bc(p,j),0,ba(q),bc(q,j),0) if j==k else qm_overlap(ba(p),bc(p,j),0,ba(q),bc(q,j),0) for j in range(3))/2 for k in range(3))
def VN(p: Nat, q: Nat, a: Nat) -> Real:
    return 2*pf(p,q)*boys(0,ee(p,q)*sum((pc(p,q,k)-XX(a,k))**2 for k in range(3)))
def ER(p: Nat, q: Nat, r: Nat, s: Nat) -> Real:
    t = ee(p,q)+ee(r,s)
    return 2*sqrt(pi/t)*pf(p,q)*pf(r,s)*boys(0,ee(p,q)*ee(r,s)/t*sum((pc(p,q,k)-pc(r,s,k))**2 for k in range(3)))
@table(17,17)
def GW(i: Nat, j: Nat) -> Real:
    return sum(co(j,p)*sum(SS(p,q)*co(i,q) for q in range(109)) for p in range(109))-sum(GW(k,j)*GW(k,i)/GW(k,k) for k in range(i))
@table(17,109)
def GU(i: Nat, p: Nat) -> Real:
    return (co(i,p)-sum(GW(k,i)/sqrt(GW(k,k))*GU(k,p) for k in range(i)))/sqrt(GW(i,i))
@table(109,109)
def DM(p: Nat, q: Nat) -> Real:
    return sum(GU(i,p)*GU(i,q) for i in range(17))
def cf(p: Nat, q: Nat, r: Nat, s: Nat) -> Real:
    return (DM(p,q)+DM(p,q))*(DM(r,s)+DM(r,s))-DM(p,s)*DM(q,r)-DM(p,s)*DM(q,r)
def E2(p: Nat, r: Nat) -> Real:
    return sum(cf(p,q,r,s)*ER(p,q,r,s) for q in range(109) for s in range(109))
assert all(0<ba(p) for p in range(109))
assert all(0<GW(i,i) for i in range(17))
assert show(EN+sum((DM(p,q)+DM(p,q))*(TT(p,q)-sum(ZZ(a)*VN(p,q,a) for a in range(7))) for p in range(109) for q in range(109))+sum(E2(p,p)+2*sum(E2(p,r) for r in range(p)) for p in range(109))/2) < -292.494

def wn(a: Nat, k: Nat) -> Nat: ...
def vp(a: Nat, k: Nat) -> Real: ...
def ph(a: Nat, l: Nat, j: Nat, k: Nat) -> Real: ...
def PP(a: Nat, l: Nat, j: Nat, k: Nat) -> Real: ...
@table(20001)
def rr(k: Nat) -> Real:
    return (real(k)/8192)**2
@table(20000)
def mm(k: Nat) -> Real:
    return (rr(k+1)**3-rr(k)**3)/3
def ww(a: Nat, k: Nat) -> Real:
    return real(wn(a,k))/100000000
def dl(i: Nat, j: Nat) -> Real:
    return 1 if i==j else 0
def QB(a: Nat, l: Nat, k: Nat, x: Real, y: Real, z: Real, u: Real, v: Real, w: Real) -> Real:
    return PP(a,l,0,k)*x*u+PP(a,l,1,k)*(x*v+y*u)+PP(a,l,2,k)*y*v+PP(a,l,3,k)*(x*w+z*u)+PP(a,l,4,k)*(y*w+z*v)+PP(a,l,5,k)*z*w
def ka(a: Nat, k: Nat) -> Real:
    return ww(a,k)*rr(k)**2/2/(rr(k+1)-rr(k))
def cp(a: Nat, l: Nat, k: Nat) -> Real:
    return ww(a,k)*real(l)*(real(l)+1)/2+min(vp(a,k)*rr(k)**2,vp(a,k)*rr(k+1)**2)
def CM(a: Nat, l: Nat, k: Nat, i: Nat, j: Nat) -> Real:
    u = mm(k)*(dl(i,0)+dl(i,4))
    v = mm(k)*(dl(j,0)+dl(j,4))
    return ka(a,k)*dl(i,j)*(0.999*dl(i,3)+0.0003*dl(i,4)+0.0007*dl(i,5))+(rr(k+1)-rr(k))*cp(a,l,k)*(dl(i,0)+dl(i,5))*(dl(j,0)+dl(j,5))+QB(a,l,k+1,dl(i,0)+dl(i,3),dl(i,1)+ph(a,l,0,k)*u,dl(i,2)+ph(a,l,1,k)*u,dl(j,0)+dl(j,3),dl(j,1)+ph(a,l,0,k)*v,dl(j,2)+ph(a,l,1,k)*v)-QB(a,l,k,dl(i,0),dl(i,1),dl(i,2),dl(j,0),dl(j,1),dl(j,2))
assert all(psd(6,lambda i,j: CM(a,l,k+1,i,j)) for a in range(7) for l in range(4) for k in range(19999))
assert all(ph(a,l,j,0)==0 and ph(a,l,j,20000)==0 for a in range(7) for l in range(4) for j in range(2))
assert all(0<=PP(a,l,0,1) and all(PP(a,l,j,20000)==dl(j,2)+dl(j,5) for j in range(6)) for a in range(7) for l in range(4))
assert all(0<=vp(a,0) and vp(a,20000)==0 for a in range(7))
assert all(ph(a,3,j,k)==0 for a in range(7) for j in range(2) for k in range(20001))

def yn(a: Nat, k: Nat) -> Nat: ...
def sn(a: Nat, k: Nat) -> Nat: ...
def KK(m: Nat) -> Nat: ...
def CC() -> Nat: ...
def qq(m: Nat) -> Real: ...
def vv(m: Nat) -> Real: ...
@table(7,3,700)
def dd(a: Nat, k: Nat, i: Nat) -> Nat:
    return ((20*i-XN(a,k))+(XN(a,k)-(20*i+20)))**2
def ki(a: Nat, i: Nat, j: Nat, k: Nat) -> Nat:
    return KK(min(299999,(dd(a,0,i)+dd(a,1,j)+dd(a,2,k))//1000))
def yy(a: Nat, k: Nat) -> Real:
    return real(yn(a,k))/100000000
def wid(s: Nat) -> Real:
    return 1/(2*pi*(real(s)/100000000)**2)
def GG(a: Nat, k: Nat) -> Real:
    def t(j: Nat) -> Real:
        m = 1/sqrt(wid(sn(a,k))+vv(14*a+j))*rr(k)
        return 2*m/sqrt(pi)*boys(0,m**2)
    return sum(qq(14*a+j)*t(j) for j in range(14))-ZZ(a)
def JJ(a: Nat, b: Nat) -> Real:
    m = 1/sqrt(vv(a)+vv(b))
    return 2*m/sqrt(pi)*boys(0,m**2*sum((XX(a//14,k)-XX(b//14,k))**2 for k in range(3)))
EJ = sum(qq(a)*JJ(a,b)*qq(b) for a in range(98) for b in range(98))/2
TR = sum((2*real(l)+1)*sum(ph(a,l,j,k)**2*mm(k) for j in range(2) for k in range(20000)) for a in range(7) for l in range(3))
assert all(0<=qq(a) and 0<vv(a) for a in range(98))
assert all(wn(a,k+1)<=wn(a,k) and yn(a,k+1)<=yn(a,k) and sn(a,k+1)<=sn(a,k) for a in range(7) for k in range(20000))
assert all(0<sn(a,k) for a in range(7) for k in range(20001))
assert all(KK(m)<=20000 and rr(KK(m))**2*1000<=real(m) for m in range(300000))
assert all(sum(wn(a,ki(a,i,j,k)) for a in range(7))<=99994000 and all(sum(yn(a,ki(a,i,j,k)) for a in range(7))+sn(b,ki(b,i,j,k))<=CC() for b in range(7)) for i in range(700) for j in range(700) for k in range(700))
assert all(max((vp(a,k)-yy(a,k))*rr(k),(vp(a,k)-yy(a,k))*rr(k+1))<=GG(a,k)+0.000001/rr(k+1) for a in range(7) for k in range(20000))
assert all(vp(a,20000)==0 and 0<=GG(a,20000)+yy(a,20000)*rr(20000) for a in range(7))
assert -348.518<=show(EN-EJ-34*(real(CC())/100000000)-2*TR)
```

The certificate's arrays, by value or by size: wn: 7 × 20001; yn: 7 × 20001; sn: 7 × 20001; KK: 300000; CC = 125158015; vp: 7 × 20001; ph: 7 × 4 × 2 × 20001; PP: 7 × 4 × 6 × 20001; qq: 98; vv: 98; ba: 109; bc: 109 × 3; co: 17 × 109.

The calls to `show` printed:

```text
[-292.4943732010282755775709 +/- 3.63e-23]
[-348.5057336413187118352728 +/- 1.46e-23]
```

## Proof

Comments that start with `-->` or `/->` are Lean's own output: what is new in the first goal and its hypotheses before the next tactic, apart from very long entries. In them, … is a subterm that hasn't changed since that goal or hypothesis was last shown.

```lean
-- Left out here: 1193 repetitive declarations (Config, unit, unitOf, …, add_spins).
section
noncomputable def pos (a : ℕ) : Space := !₂[Numerics.XX a 0,Numerics.XX a 1,Numerics.XX a 2]
lemma nuc : nuclei = QM.nucleiOf 7 Numerics.ZZ Numerics.XX := rfl
lemma nrep : nuclearRepulsion nuclei = Numerics.EN := by
  rw [nuc,QM.nuclearRepulsion_nucleiOf]; rfl
lemma nsum (y : Space) : (nuclei.map fun n => n.1/‖y-n.2‖).sum = ∑ a ∈ Finset.range 7, Numerics.ZZ a/‖y-pos a‖ := by
  rw [nuc,QM.sum_nucleiOf]; /-> ⊢ ∑ a ∈ Finset.range 7, (Numerics.ZZ a, !₂[Numerics.XX a 0, Numerics.XX a 1, Numerics.XX a 2]).1 / ‖y - (Numerics.ZZ a, !₂[Numerics.XX a 0, Numerics.XX a 1, Numerics.XX a 2]).2‖ = … -/ rfl
end

-- Module U
def U.Facts : Prop :=
  (∀ «p» : ℕ, «p» < (109 : ℕ) → ((0 : ℝ) < (Numerics.«ba» «p»))) ∧
  (∀ «i» : ℕ, «i» < (17 : ℕ) → ((0 : ℝ) < (Numerics.«GW» «i» «i»))) ∧
  ((((Numerics.«EN» + (∑ «p» ∈ Finset.range (109 : ℕ), (∑ «q» ∈ Finset.range (109 : ℕ), (((Numerics.«DM» «p» «q») + (Numerics.«DM» «p» «q»)) * ((Numerics.«TT» «p» «q») - (∑ «a» ∈ Finset.range (7 : ℕ), ((Numerics.«ZZ» «a») * (Numerics.«VN» «p» «q» «a»)))))))) + ((∑ «p» ∈ Finset.range (109 : ℕ), ((Numerics.«E2» «p» «p») + ((2 : ℝ) * (∑ «r» ∈ Finset.range «p», (Numerics.«E2» «p» «r»))))) / (2 : ℝ)))) < (-(292.494 : ℝ))) ∧
  True
section
open QM Numerics Finset
noncomputable section
def vn (y : Space) := -(nuclei.map fun n => n.1/‖y-n.2‖).sum
lemma vnw : Weight vn := by unfold vn; simp only [nsum]; /-> ⊢ Weight fun y => -∑ a ∈ range 7, ZZ a / ‖y - pos a‖ -/ fun_prop
lemma rmul {f g : Space → ℝ} (a : Trial f) (b : Trial g) : Rapid fun x => f x*g x := by fun_prop
lemma imul {f g : Space → ℝ} (a : Trial f) (b : Weight g) : Integrable fun x => g x*(f x*f x) := by fun_prop
def rep (f g : Space → ℝ) := ∫ x, ∫ y, f x*g y/‖x-y‖
lemma elm : Elements (form (molecule 34 17 nuclei)) EN (form₁ vn) rep := nrep ▸ elements_molecule 34 17 nuclei
def EE (a b : ℕ → Space → ℝ) := form (molecule 34 17 nuclei) (occupy 34 17 a b) (occupy 34 17 a b)
lemma hfe {a b} (A : Orbitals 17 a) (B : Orbitals 17 b) : EE a b=hartreeFock nuclei (fun i : Fin 17 => a i) (fun i : Fin 17 => b i) := by
  have ta (i : Fin 17) := A.1 i i.2
  --> ta : ∀ (i : Fin 17), Trial (a ↑i)
  have tb (i : Fin 17) := B.1 i i.2
  --> tb : ∀ (i : Fin 17), Trial (b ↑i)
  let c : Fin 17 ⊕ Fin 17 → Space → ℝ := Sum.elim (a ·) (b ·)
  have t i : Trial (c i) := by cases i; /-> val✝ : Fin 17  ⊢ Trial (c (Sum.inl val✝)) -/ exacts [ta _,tb _]
  have w := vnw
  --> w : Weight vn
  have r := repulsion_sum_sum (ρ:=fun i x => c i x*c i x) (σ:=fun i x => c i x*c i x) univ univ (fun _ => 1) (fun _ => 1) (fun i _ => rmul (t i) (t i)) (fun i _ => rmul (t i) (t i))
  --> r : ∫ (x : Space) (y : Space), ((∑ i, 1 * (c i x * c i x)) * ∑ j, 1 * (c j y * c j y)) / ‖x - y‖ = ∑ i, 1 * ∑ j, 1 * ∫ (x : Space) (y : Space), c i x * c i x * (c j y * c j y) / ‖x - y‖
  have v := integral_finsetSum (μ:=volume) (f:=fun i x => vn x*(c i x*c i x)) univ (fun i _ => imul (t i) w)
  --> v : ∫ (a : Space), ∑ i, vn a * (c i a * c i a) = ∑ i, ∫ (a : Space), vn a * (c i a * c i a)
  simp only [← mul_sum] at v
  --> v : ∫ (a : Space), vn a * ∑ i, c i a * c i a = ∑ i, ∫ (a : Space), vn a * (c i a * c i a)
  rw [EE,elm.single A B rfl]
  --> ⊢ EN + ∑ i ∈ range 17, form₁ vn (a i) (a i) + ∑ i ∈ range 17, form₁ vn (b i) (b i) + (∑ i ∈ range 17, ∑ j ∈ range 17, (rep (a i * a i) (a j * a j) - rep (a i * a j) (a j * a i)) + ∑ i ∈ range 17, ∑ j ∈ range 17, (rep (b i * b i) (b j * b j) - rep (b i * b j) (b j * b i)) + ∑ i ∈ range 17, ∑ j ∈ range 17, rep (a i * a i) (b j * b j) + ∑ i ∈ range 17, ∑ j ∈ range 17, rep (b i * b i) (a j * a j)) / 2 = …
  simp only [sum_range,form₁_self w (ta _),form₁_self w (tb _)]
  simp only [Fintype.sum_sum_type,c,Sum.elim_inl,Sum.elim_inr,one_mul,mul_one,sum_add_distrib,vn,neg_mul,integral_neg] at r v
  --> v : -∫ (a_1 : Space), (List.map (fun n => n.1 / ‖a_1 - n.2‖) nuclei).sum * (∑ a₁, a (↑a₁) a_1 * a (↑a₁) a_1 + ∑ a₂, b (↑a₂) a_1 * b (↑a₂) a_1) = (∑ a₁, -∫ (a_1 : Space), (List.map (fun n => n.1 / ‖a_1 - n.2‖) nuclei).sum * (a (↑a₁) a_1 * a (↑a₁) a_1)) + ∑ a₂, -∫ (a : Space), (List.map (fun n => n.1 / ‖a - n.2‖) nuclei).sum * (b (↑a₂) a * b (↑a₂) a)
  --> ⊢ (long)
  have s (f g : Orbital) : selfRepulsion (f*g)=rep (f*g) (g*f)/2 := by rw [mul_comm g]; /-> ⊢ selfRepulsion (f * g) = rep (f * g) (f * g) / 2 -/ rfl
  simp only [hartreeFock,oneSpin,s]
  simp only [electrostatic,selfRepulsion,gradientEnergy,gradSq,pd,QM.unit,rep,Pi.mul_apply,sq,nrep,← sum_div,integral_div,sum_add_distrib,sum_sub_distrib,vn,neg_mul,integral_neg]
  linarith only [r,v]
lemma csm {F f} {c : ℕ → ℝ} {d} (h : Converges (E:=Space) F f) (t : Filter.Tendsto c .atTop (nhds d)) : Converges (fun n x => c n*F n x) fun x => d*f x := by
  refine ⟨fun n => (h.1 n).const_mul _,fun k => ?_,h.3.mono fun x hx => t.mul hx⟩
  obtain ⟨C,p⟩ := h.2 k
  obtain ⟨D,q⟩ := t.abs.bddAbove_range
  refine ⟨D*C,fun n x => ?_⟩
  rw [abs_mul,mul_left_comm]
  exact mul_le_mul (q ⟨n,rfl⟩) (p n x) (by positivity) ((abs_nonneg _).trans (q ⟨n,rfl⟩))
lemma asm {F f} {c : ℕ → ℝ} {d} (h : Approximates (E:=Space) F f) (t : Filter.Tendsto c .atTop (nhds d)) : Approximates (fun n x => c n*F n x) fun x => d*f x :=
  ⟨fun n => (h.test n).const_mul _,h.trial.const_mul _,csm h.value t,fun v => (csm (h.slope v) t).congr (fun _ _ => pd_const_mul _) (.of_forall fun _ => pd_const_mul _)⟩
lemma gs {a} (A : Orbitals 17 a) (m) (hm : m ≤ 17) : ∃ F : ℕ → ℕ → Space → ℝ, (∀ i< m, Approximates (F i) (a i)) ∧ ∀ᶠ n in .atTop, ∀ i< m, ∀ j< m, ∫ x, F i n x*F j n x=if i=j then 1 else 0 := …  -- left out, as it's proved elsewhere
lemma crep {F G f g} (a : Converges F f) (b : Converges G g) (rf : Rapid f) (rg : Rapid g) : Filter.Tendsto (fun n => rep (F n) (G n)) .atTop (nhds (rep f g)) := …  -- left out, as it's proved elsewhere
lemma appr {a c} (A : Orbitals 17 a) (h : EE a a<c) : ∃ b : Fin 17 → Space → ℝ, AreOrbitals b ∧ hartreeFock nuclei b b<c := by
  obtain ⟨F,f,o⟩ := gs A 17 le_rfl
  --> F : ℕ → ℕ → Space → ℝ;  f : ∀ i < 17, Approximates (F i) (a i)
  --> o : ∀ᶠ (n : ℕ) in Filter.atTop, ∀ i < 17, ∀ j < 17, ∫ (x : Space), F i n x * F j n x = if i = j then 1 else 0
  have g (i : Fin 17) := f i i.2
  --> g : ∀ (i : Fin 17), Approximates (F ↑i) (a ↑i)
  have r (i j k l : Fin 17) := crep ((g i).value.mul (g j).value) ((g k).value.mul (g l).value) (rmul (g i).trial (g j).trial) (rmul (g k).trial (g l).trial)
  --> r : ∀ (i j k l : Fin 17), Filter.Tendsto (fun n => rep (fun x => F (↑i) n x * F (↑j) n x) fun x => F (↑k) n x * F (↑l) n x) Filter.atTop (nhds (rep (fun x => a (↑i) x * a (↑j) x) fun x => a (↑k) x * a (↑l) x))
  have T := tendsto_finset_sum univ fun i _ => (g i).tendsto_form₁ (g i) vnw
  --> T : Filter.Tendsto (fun b => ∑ c, form₁ vn (F (↑c) b) (F (↑c) b)) Filter.atTop (nhds (∑ c, form₁ vn (a ↑c) (a ↑c)))
  have J := tendsto_finset_sum univ fun i _ => tendsto_finset_sum univ fun j _ => r i i j j
  --> J : Filter.Tendsto (fun b => ∑ c, ∑ c_1, rep (fun x => F (↑c) b x * F (↑c) b x) fun x => F (↑c_1) b x * F (↑c_1) b x) Filter.atTop (nhds (∑ c, ∑ c_1, rep (fun x => a (↑c) x * a (↑c) x) fun x => a (↑c_1) x * a (↑c_1) x))
  have K := tendsto_finset_sum univ fun i _ => tendsto_finset_sum univ fun j _ => (r i i j j).sub (r i j j i)
  --> K : Filter.Tendsto (fun b => ∑ c, ∑ c_1, ((rep (fun x => F (↑c) b x * F (↑c) b x) fun x => F (↑c_1) b x * F (↑c_1) b x) - rep (fun x => F (↑c) b x * F (↑c_1) b x) fun x => F (↑c_1) b x * F (↑c) b x)) Filter.atTop (nhds (∑ c, ∑ c_1, ((rep (fun x => a (↑c) x * a (↑c) x) fun x => a (↑c_1) x * a (↑c_1) x) - rep (fun x => a (↑c) x * a (↑c_1) x) fun x => a (↑c_1) x * a (↑c) x)))
  rw [EE,elm.single A A rfl] at h
  --> h : EN + ∑ i ∈ range 17, form₁ vn (a i) (a i) + ∑ i ∈ range 17, form₁ vn (a i) (a i) + (∑ i ∈ range 17, ∑ j ∈ range 17, (rep (a i * a i) (a j * a j) - rep (a i * a j) (a j * a i)) + ∑ i ∈ range 17, ∑ j ∈ range 17, (rep (a i * a i) (a j * a j) - rep (a i * a j) (a j * a i)) + ∑ i ∈ range 17, ∑ j ∈ range 17, rep (a i * a i) (a j * a j) + ∑ i ∈ range 17, ∑ j ∈ range 17, rep (a i * a i) (a j * a j)) / 2 < c
  simp only [sum_range] at h
  --> h : EN + ∑ i, form₁ vn (a ↑i) (a ↑i) + ∑ i, form₁ vn (a ↑i) (a ↑i) + (∑ i, ∑ i_1, (rep (a ↑i * a ↑i) (a ↑i_1 * a ↑i_1) - rep (a ↑i * a ↑i_1) (a ↑i_1 * a ↑i)) + ∑ i, ∑ i_1, (rep (a ↑i * a ↑i) (a ↑i_1 * a ↑i_1) - rep (a ↑i * a ↑i_1) (a ↑i_1 * a ↑i)) + ∑ i, ∑ i_1, rep (a ↑i * a ↑i) (a ↑i_1 * a ↑i_1) + ∑ i, ∑ i_1, rep (a ↑i * a ↑i) (a ↑i_1 * a ↑i_1)) / 2 < c
  obtain ⟨n,o,l⟩ := (o.and ((((T.const_add EN).add T).add ((((K.add K).add J).add J).div_const 2)).eventually_lt_const h)).exists
  --> n : ℕ;  o : ∀ i < 17, ∀ j < 17, ∫ (x : Space), F i n x * F j n x = if i = j then 1 else 0
  have B : Orbitals 17 (F · n) := ⟨fun i hi => ((f i hi).test n).trial,o⟩
  refine ⟨fun i => F i n,⟨fun i => ⟨((g i).test n).1,((g i).test n).2⟩,fun i j => by simpa [Fin.ext_iff] using o i i.2 j j.2⟩,?_⟩
  --> ⊢ (hartreeFock nuclei (fun i => F (↑i) n) fun i => F (↑i) n) < c
  rw [← hfe B B,EE,elm.single B B rfl]
  simp only [sum_range]; exact l
def bf (p : ℕ) := gto (ba p) (.toLp 2 fun k => bc p k) fun _ => 0
lemma tri (f : ℕ → ℕ → ℝ) (h : ∀ p r, f p r=f r p) (n) : ∑ p ∈ range n, (f p p+2*∑ r ∈ range p, f p r)=∑ p ∈ range n, ∑ r ∈ range n, f p r := by
  induction n with
  | zero => simp
  | succ n i => rw [sum_range_succ,i]; simp only [sum_range_succ,sum_add_distrib,h n]; ring
lemma upper (H : U.Facts) : ∃ b : Fin 17 → Space → ℝ, AreOrbitals b ∧ hartreeFock nuclei b b< -292.494 := by
  obtain ⟨h1,h2,h3,-⟩ := H
  --> h1 : ∀ p < 109, 0 < ba p;  h2 : ∀ i < 17, 0 < GW i i
  --> h3 : EN + ∑ p ∈ range 109, ∑ q ∈ range 109, (DM p q + DM p q) * (TT p q - ∑ a ∈ range 7, ZZ a * VN p q a) + (∑ p ∈ range 109, (E2 p p + 2 * ∑ r ∈ range p, E2 p r)) / 2 < -292.494
  have t p (hp : p<109) : Trial (bf p) := by have := h1 p hp; unfold bf; /-> this : 0 < ba p  ⊢ Trial (gto (ba p) (WithLp.toLp 2 fun k => bc p ↑k) fun x => 0) -/ fun_prop (disch := assumption)
  have P {p q} hp hq := add_pos (h1 p hp) (h1 q hq)
  --> P : ∀ {p q : ℕ}, p < 109 → q < 109 → 0 < ba p + ba q
  have O : Orbitals 17 (combine 109 bf GU) := orbitals_of_gramSchmidt t SS co GW (fun p hp q hq => by unfold bf; rw [gto_overlap (P hp hq),SS,prod_range]) (fun j _ i _ => by rw [GW]; try simp only [sum_range]) (fun i p => by rw [GU]; try simp only [sum_range]) h2
  have a p (hp : p<109) q (hq : q<109) : form₁ vn (bf p) (bf q)=TT p q-∑ a ∈ range 7, ZZ a*VN p q a := by
    have u := t p hp
    --> u : Trial (bf p)
    have v := t q hq
    --> v : Trial (bf q)
    have e x : vn x*(bf p x*bf q x)= -∑ a ∈ range 7, ZZ a*(1/‖x-pos a‖*(bf p x*bf q x)) := by simp only [vn,nsum,neg_mul,sum_mul,← mul_assoc,mul_one_div]
    rw [form₁_eq vnw u v,sub_eq_add_neg]
    --> ⊢ ∑ k, (∫ (x : Space), pd (unit k) (bf p) x * pd (unit k) (bf q) x) / 2 + ∫ (x : Space), vn x * (bf p x * bf q x) = TT p q + -∑ a ∈ range 7, ZZ a * VN p q a
    simp (disch := fun_prop) only [e,integral_neg,integral_finsetSum,integral_const_mul]
    --> ⊢ … + -∑ x ∈ range 7, ZZ x * ∫ (a : Space), 1 / ‖a - pos x‖ * (bf p a * bf q a) = …
    simp only [bf,gto_slopes (P hp hq),gto_coulomb (P hp hq)]
    refine congrArg₂ _ ?_ (congrArg _ (sum_congr rfl fun a _ => congrArg _ ?_))
    --> ⊢ ∑ x, (∏ x_1, if x_1 = x then qm_slopes (ba p) (bc p ↑x_1) 0 (ba q) (bc q ↑x_1) 0 else qm_overlap (ba p) (bc p ↑x_1) 0 (ba q) (bc q ↑x_1) 0) / 2 = TT p q
    · simp only [TT,sum_range,prod_range,Fin.ext_iff]
    --> a : ℕ;  x✝ : a ∈ range 7
    --> ⊢ (2 * Real.pi / (ba p + ba q) * hermiteSum (ba p) (WithLp.toLp 2 fun k => bc p ↑k) (fun x => 0) (ba q) (WithLp.toLp 2 fun k => bc q ↑k) (fun x => 0) fun t => hermiteCoulomb 0 (ba p + ba q) t (productCentre (ba p) (WithLp.toLp 2 fun k => bc p ↑k) (ba q) (WithLp.toLp 2 fun k => bc q ↑k) - pos a)) = VN p q a
    · simp [hermiteSum,hermiteCoulomb_zero,productCentre,pos,VN,pf,pc,ee,sum_range_succ,prod_range_succ]; ring
  have b p (hp : p<109) q (hq : q<109) r (hr : r<109) s (hs : s<109) : rep (bf p*bf q) (bf r*bf s)=ER p q r s := by
    simp only [rep,Pi.mul_apply,bf,gto_repulsion (P hp hq) (P hr hs)]
    simp [hermiteSum,hermiteCoulomb_zero,productCentre,ER,pf,pc,ee,sum_range_succ,prod_range_succ]; generalize ba p+ba q=u; generalize ba r+ba s=v; /-> u v : ℝ  ⊢ (long) -/ ring
  have d p q : DM p q=DM q p := by simp only [DM,mul_comm]
  rw [tri E2 fun p r => by
    --> p r : ℕ  ⊢ E2 p r = E2 r p
    unfold E2; rw [sum_comm]
    --> ⊢ ∑ y ∈ range 109, ∑ x ∈ range 109, cf p x r y * ER p x r y = ∑ q ∈ range 109, ∑ s ∈ range 109, cf r q p s * ER r q p s
    refine sum_congr rfl fun s _ => sum_congr rfl fun q _ => congrArg₂ _ ?_ ?_
    --> s : ℕ;  x✝¹ : s ∈ range 109;  q : ℕ;  x✝ : q ∈ range 109  ⊢ cf p q r s = cf r s p q
    · simp only [cf,d p s,d q r]; /-> ⊢ (DM p q + DM p q) * (DM r s + DM r s) - DM s p * DM r q - DM s p * DM r q = (DM r s + DM r s) * (DM p q + DM p q) - DM r q * DM s p - DM r q * DM s p -/ ring
    --> s : ℕ;  x✝¹ : s ∈ range 109;  q : ℕ;  x✝ : q ∈ range 109  ⊢ ER p q r s = ER r s p q
    · simp only [ER,add_comm (ee p q),mul_comm (ee p q),sub_sq_comm (pc p q _)]; ring] at h3
  --> h3 : … + (∑ p ∈ range 109, ∑ r ∈ range 109, E2 p r) / 2 < -292.494
  refine appr O (lt_of_eq_of_lt ?_ h3)
  --> ⊢ EE (combine 109 bf GU) (combine 109 bf GU) = EN + ∑ p ∈ range 109, ∑ q ∈ range 109, (DM p q + DM p q) * (TT p q - ∑ a ∈ range 7, ZZ a * VN p q a) + (∑ p ∈ range 109, ∑ r ∈ range 109, E2 p r) / 2
  rw [EE,elm.density (P:=DM) (Q:=DM) t O O rfl (fun _ _ => rfl) (fun _ _ => rfl)]
  --> ⊢ EN + ∑ p ∈ range 109, ∑ q ∈ range 109, (DM p q + DM p q) * form₁ vn (bf p) (bf q) + (∑ p ∈ range 109, ∑ q ∈ range 109, ∑ r ∈ range 109, ∑ s ∈ range 109, ((DM p q + DM p q) * (DM r s + DM r s) - DM p s * DM q r - DM p s * DM q r) * rep (bf p * bf q) (bf r * bf s)) / 2 = …
  refine congrArg₂ (fun x y : ℝ => EN+x+y/2) (sum_congr rfl fun p hp => sum_congr rfl fun q hq => ?_) (sum_congr rfl fun p hp => ?_)
  --> p : ℕ;  hp : p ∈ range 109;  q : ℕ;  hq : q ∈ range 109
  --> ⊢ (DM p q + DM p q) * form₁ vn (bf p) (bf q) = (DM p q + DM p q) * (TT p q - ∑ a ∈ range 7, ZZ a * VN p q a)
  · rw [a p (mem_range.1 hp) q (mem_range.1 hq)]
  --> p : ℕ;  hp : p ∈ range 109  ⊢ … = ∑ r ∈ range 109, E2 p r
  rw [sum_comm]
  --> ⊢ ∑ y ∈ range 109, ∑ x ∈ range 109, ∑ s ∈ range 109, ((DM p x + DM p x) * (DM y s + DM y s) - DM p s * DM x y - DM p s * DM x y) * rep (bf p * bf x) (bf y * bf s) = ∑ r ∈ range 109, E2 p r
  refine sum_congr rfl fun r hr => sum_congr rfl fun q hq => sum_congr rfl fun s hs => ?_
  --> r : ℕ;  hr : r ∈ range 109;  q : ℕ;  hq : q ∈ range 109;  s : ℕ;  hs : s ∈ range 109
  --> ⊢ ((DM p q + DM p q) * (DM r s + DM r s) - DM p s * DM q r - DM p s * DM q r) * rep (bf p * bf q) (bf r * bf s) = cf p q r s * ER p q r s
  rw [b p (mem_range.1 hp) q (mem_range.1 hq) r (mem_range.1 hr) s (mem_range.1 hs)]; /-> ⊢ … * ER p q r s = cf p q r s * ER p q r s -/ rfl
end
end

-- Module R
def R.Facts : Prop :=
  (∀ «a» : ℕ, «a» < (7 : ℕ) → (∀ «l» : ℕ, «l» < (4 : ℕ) → (∀ «k» : ℕ, «k» < (19999 : ℕ) → (Numerics.psd (6 : ℕ) fun «i» «j» : ℕ => (Numerics.«CM» «a» «l» («k» + (1 : ℕ)) «i» «j»))))) ∧
  (∀ «a» : ℕ, «a» < (7 : ℕ) → (∀ «l» : ℕ, «l» < (4 : ℕ) → (∀ «j» : ℕ, «j» < (2 : ℕ) → … (the rest restates the numerics in Lean)
section
open QM Numerics Finset
noncomputable section
def ix (r : ℝ) : ℕ := min 20000 ⌊8192*√r⌋₊
lemma ixN (r) : ix r ≤ 20000 := min_le_left ..
lemma rr0 (k) : 0 ≤ rr k := sq_nonneg _
lemma rrz : rr 0 = 0 := by simp [rr]
lemma rrm : StrictMono rr := fun a b h => by unfold rr; gcongr
lemma leix {r k} (h : 0 ≤ r) (hk : k ≤ 20000) : k ≤ ix r ↔ rr k ≤ r := by
  rw [ix,le_min_iff,and_iff_right hk,Nat.le_floor_iff (by positivity),← div_le_iff₀' (by norm_num),Real.le_sqrt (by positivity) h]; /-> ⊢ (↑k / 8192) ^ 2 ≤ r ↔ rr k ≤ r -/ rfl
lemma ixeq {r k} (hk : k < 20000) (h : r ∈ Set.Ioo (rr k) (rr (k+1))) : ix r = k := by
  have p := (rr0 k).trans h.1.le
  --> p : 0 ≤ r
  have := (leix p hk.le).2 h.1.le
  --> this : k ≤ ix r
  have := (leix (k:=k+1) p hk).not.2 h.2.not_ge
  --> this : ¬k + 1 ≤ ix r
  omega
def st (f : ℕ → ℝ) (r : ℝ) := f (ix r)
@[fun_prop] lemma stm (f) : Measurable (st f) :=
  (measurable_from_nat (f:=fun n => f (min 20000 n))).comp (Measurable.nat_floor (by fun_prop))
lemma stb (f r) : |st f r| ≤ ∑ k ∈ range 20001, |f k| :=
  single_le_sum (f:=fun k => |f k|) (fun _ _ => abs_nonneg _) (mem_range.2 (Nat.lt_succ_of_le (ixN r)))
@[fun_prop] lemma sts (f) (c : Space) : Slow fun x : Space => st f ‖x-c‖ :=
  .of_bounded (by fun_prop) _ fun _ => stb f _
lemma stl (f) : LocallyIntegrable (st f) :=
  (memLp_top_of_bound (stm f).aestronglyMeasurable _ (.of_forall (stb f))).locallyIntegrable le_top
lemma cells (F : ℕ → ℝ → ℝ) (c : ∀ k, Continuous (F k)) (t : IntegrableOn (F 20000) (Set.Ioi (rr 20000))) :
    ∫ r in Set.Ioi 0, F (ix r) r = (∑ k ∈ range 20000, ∫ r in rr k..rr (k+1), F k r) + ∫ r in Set.Ioi (rr 20000), F 20000 r := by
  have e : Set.EqOn (F 20000) (fun r => F (ix r) r) (Set.Ioi (rr 20000)) := fun r h => by
    --> r : ℝ;  h : r ∈ Set.Ioi (rr 20000)  ⊢ F 20000 r = (fun r => F (ix r) r) r
    simp only [le_antisymm (ixN r) ((leix ((rr0 _).trans (le_of_lt h)) le_rfl).2 (le_of_lt h))]
  have d k (hk : k<20000) : Set.EqOn (F k) (fun r => F (ix r) r) (Set.Ioo (rr k) (rr (k+1))) := fun r h => by simp only [ixeq hk h]
  have o k := (rrm (lt_add_one k)).le
  --> o : ∀ (k : ℕ), rr k ≤ rr (k + 1)
  have i k (hk : k<20000) : IntervalIntegrable (fun r => F (ix r) r) volume (rr k) (rr (k+1)) :=
    (intervalIntegrable_iff_integrableOn_Ioo_of_le (o k)).2 (((c k).integrableOn_Icc.mono_set Set.Ioo_subset_Icc_self).congr_fun (d k hk) measurableSet_Ioo)
  rw [← rrz,← intervalIntegral.integral_interval_add_Ioi' (IntervalIntegrable.trans_iterate i) (t.congr_fun e measurableSet_Ioi),← intervalIntegral.sum_integral_adjacent_intervals i,setIntegral_congr_fun measurableSet_Ioi e,add_left_inj]
  --> ⊢ ∑ k ∈ range 20000, ∫ (x : ℝ) in rr k..rr (k + 1), F (ix x) x = ∑ k ∈ range 20000, …
  refine sum_congr rfl fun k hk => ?_
  --> k : ℕ;  hk : k ∈ range 20000
  --> ⊢ ∫ (x : ℝ) in rr k..rr (k + 1), F (ix x) x = ∫ (r : ℝ) in rr k..rr (k + 1), F k r
  simp only [intervalIntegral.integral_of_le (o k),integral_Ioc_eq_integral_Ioo]
  --> ⊢ ∫ (x : ℝ) in Set.Ioo (rr k) (rr (k + 1)), F (ix x) x ∂volume = ∫ (r : ℝ) in Set.Ioo (rr k) (rr (k + 1)), F k r ∂volume
  exact (setIntegral_congr_fun measurableSet_Ioo (d k (mem_range.1 hk))).symm
lemma cells2 (f : ℕ → ℝ) (z : f 20000=0) (R : ℝ → ℝ) (c : Continuous R) :
    ∫ r in Set.Ioi 0, r^2*(st f r*R r) = ∑ k ∈ range 20000, f k * ∫ r in rr k..rr (k+1), R r*r^2 := by
  have := cells (fun k r => f k*(R r*r^2)) (by fun_prop) (by simp [z])
  --> this : ∫ (r : ℝ) in Set.Ioi 0, f (ix r) * (R r * r ^ 2) = (∑ k ∈ range 20000, ∫ (r : ℝ) in rr k..rr (k + 1), f k * (R r * r ^ 2)) + ∫ (r : ℝ) in Set.Ioi (rr 20000), f 20000 * (R r * r ^ 2)
  simp only [z,zero_mul,integral_zero,add_zero,intervalIntegral.integral_const_mul] at this
  --> this : … = ∑ x ∈ range 20000, f x * ∫ (x : ℝ) in rr x..rr (x + 1), R x * x ^ 2
  rw [← this]; congr 1; ext r; unfold st; /-> r : ℝ  ⊢ r ^ 2 * (f (ix r) * R r) = f (ix r) * (R r * r ^ 2) -/ ring
lemma dev {R : ℝ → ℝ} (h : Test R) {a b x : ℝ} (o : a<b) (hx : x ∈ Set.uIcc a b) :
    (R x-R a)^2 ≤ (b-a)*∫ r in a..b, deriv R r^2 := by
  rw [Set.uIcc_of_le o.le] at hx
  --> hx : x ∈ Set.Icc a b
  have c := h.1.continuous_deriv (by simp)
  --> c : Continuous (deriv R)
  obtain ⟨t,e⟩ : ∃ t, R x-R a=t*(b-a) := ⟨_,(div_mul_cancel₀ _ (sub_pos.2 o).ne').symm⟩
  have A : ∫ r in a..x, (2*t*deriv R r-t^2) ≤ ∫ r in a..x, deriv R r^2 :=
    intervalIntegral.integral_mono_on hx.1 (Continuous.intervalIntegrable (by fun_prop) ..) (Continuous.intervalIntegrable (by fun_prop) ..) fun r _ => by nlinarith [sq_nonneg (deriv R r-t)]
  have B : ∫ r in a..x, deriv R r^2 ≤ ∫ r in a..b, deriv R r^2 :=
    intervalIntegral.integral_mono_interval le_rfl hx.1 hx.2 (.of_forall fun _ => sq_nonneg _) (Continuous.intervalIntegrable (by fun_prop) ..)
  rw [intervalIntegral.integral_sub (Continuous.intervalIntegrable (by fun_prop) ..) (by simp),intervalIntegral.integral_const_mul,intervalIntegral.integral_deriv_eq_sub (fun x _ => h.1.differentiable (by simp) x) (c.intervalIntegrable ..),intervalIntegral.integral_const,smul_eq_mul,e] at A
  --> A : 2 * t * (t * (b - a)) - (x - a) * t ^ 2 ≤ ∫ (r : ℝ) in a..x, deriv R r ^ 2
  have : t^2*(b-a) ≤ ∫ r in a..b, deriv R r^2 := by nlinarith [mul_le_mul_of_nonneg_left hx.2 (sq_nonneg t)]
  rw [e]; /-> ⊢ (t * (b - a)) ^ 2 ≤ (b - a) * ∫ (r : ℝ) in a..b, deriv R r ^ 2 -/ nlinarith [mul_le_mul_of_nonneg_left this (sub_pos.2 o).le]
lemma ww0 (a k) : 0 ≤ ww a k := by unfold ww; /-> ⊢ 0 ≤ ↑(wn a k) / 100000000 -/ positivity
def den (a l : ℕ) (R : ℝ → ℝ) (k : ℕ) (r : ℝ) := ww a k*((r^2*deriv R r^2+l*(l+1)*R r^2)/2)+r^2*vp a k*R r^2
def QQ (a l k x y z) := QB a l k x y z x y z
lemma cell {a l k R} (h : Test R) (p : psd 6 (CM a l k)) (y z : ℝ) :
    QQ a l k (R (rr k)) y z ≤ (∫ r in rr k..rr (k+1), den a l R k r) + QQ a l (k+1) (R (rr (k+1))) (y+ph a l 0 k*∫ r in rr k..rr (k+1), R r*r^2) (z+ph a l 1 k*∫ r in rr k..rr (k+1), R r*r^2) := by
  have c := h.1.continuous
  --> c : Continuous R
  have c' := h.1.continuous_deriv (by simp)
  --> c' : Continuous (deriv R)
  have o := rrm (lt_add_one k)
  --> o : rr k < rr (k + 1)
  have o' := sub_pos.2 o
  --> o' : 0 < rr (k + 1) - rr k
  have w := ww0 a k
  --> w : 0 ≤ ww a k
  obtain ⟨u,hu,eu⟩ := exists_eq_const_mul_intervalIntegral_of_nonneg (μ:=volume) (a:=rr k) (b:=rr (k+1)) (g:=fun r => r^2) c.continuousOn (by simp) (fun _ _ => sq_nonneg _)
  --> u : ℝ;  hu : u ∈ Set.uIcc (rr k) (rr (k + 1))
  --> eu : ∫ (x : ℝ) in rr k..rr (k + 1), R x * x ^ 2 = R u * ∫ (x : ℝ) in rr k..rr (k + 1), x ^ 2
  obtain ⟨v,hv,ev⟩ := exists_eq_const_mul_intervalIntegral_of_nonneg (μ:=volume) (a:=rr k) (b:=rr (k+1)) (f:=fun r => R r^2) (g:=fun _ => 1) (by fun_prop) (by simp) (by simp)
  --> v : ℝ;  hv : v ∈ Set.uIcc (rr k) (rr (k + 1))
  --> ev : ∫ (x : ℝ) in rr k..rr (k + 1), R x ^ 2 * 1 = R v ^ 2 * ∫ (x : ℝ) in rr k..rr (k + 1), 1
  rw [show ∫ r in rr k..rr (k+1), r^2 = mm k by norm_num [mm]] at eu
  --> eu : ∫ (x : ℝ) in rr k..rr (k + 1), R x * x ^ 2 = R u * mm k
  simp only [mul_one,intervalIntegral.integral_const,smul_eq_mul] at ev
  --> ev : ∫ (x : ℝ) in rr k..rr (k + 1), R x ^ 2 = R v ^ 2 * (rr (k + 1) - rr k)
  have A : ∫ r in rr k..rr (k+1), (ka a k*(rr (k+1)-rr k)*deriv R r^2+cp a l k*R r^2) ≤ ∫ r in rr k..rr (k+1), den a l R k r := by
    unfold den
    --> ⊢ … ≤ ∫ (r : ℝ) in rr k..rr (k + 1), ww a k * ((r ^ 2 * deriv R r ^ 2 + ↑l * (↑l + 1) * R r ^ 2) / 2) + r ^ 2 * vp a k * R r ^ 2
    refine intervalIntegral.integral_mono_on o.le (Continuous.intervalIntegrable (by fun_prop) ..) (Continuous.intervalIntegrable (by fun_prop) ..) fun r hr => ?_
    --> r : ℝ;  hr : r ∈ Set.Icc (rr k) (rr (k + 1))
    --> ⊢ ka a k * (rr (k + 1) - rr k) * deriv R r ^ 2 + cp a l k * R r ^ 2 ≤ ww a k * ((r ^ 2 * deriv R r ^ 2 + ↑l * (↑l + 1) * R r ^ 2) / 2) + r ^ 2 * vp a k * R r ^ 2
    have s := pow_le_pow_left₀ (rr0 k) hr.1 2
    --> s : rr k ^ 2 ≤ r ^ 2
    have t := pow_le_pow_left₀ ((rr0 k).trans hr.1) hr.2 2
    --> t : r ^ 2 ≤ rr (k + 1) ^ 2
    have : min (vp a k*rr k^2) (vp a k*rr (k+1)^2) ≤ vp a k*r^2 := by
      rcases le_total 0 (vp a k) with g|g
      --> g : 0 ≤ vp a k
      · exact min_le_of_left_le (mul_le_mul_of_nonneg_left s g)
      --> g : vp a k ≤ 0
      · exact min_le_of_right_le (mul_le_mul_of_nonpos_left t g)
    rw [ka,div_mul_cancel₀ _ o'.ne',cp]
    --> ⊢ ww a k * rr k ^ 2 / 2 * deriv R r ^ 2 + (ww a k * ↑l * (↑l + 1) / 2 + min (vp a k * rr k ^ 2) (vp a k * rr (k + 1) ^ 2)) * R r ^ 2 ≤ …
    linear_combination R r^2*this+(ww a k*deriv R r^2/2)*s
  rw [intervalIntegral.integral_add (Continuous.intervalIntegrable (by fun_prop) ..) (Continuous.intervalIntegrable (by fun_prop) ..),intervalIntegral.integral_const_mul,intervalIntegral.integral_const_mul,ev] at A
  --> A : (ka a k * (rr (k + 1) - rr k) * ∫ (x : ℝ) in rr k..rr (k + 1), deriv R x ^ 2) + cp a l k * (R v ^ 2 * (rr (k + 1) - rr k)) ≤ …
  have K : 0 ≤ ka a k := by unfold ka; /-> ⊢ 0 ≤ ww a k * rr k ^ 2 / 2 / (rr (k + 1) - rr k) -/ positivity
  have D {x} hx := mul_le_mul_of_nonneg_left (dev (x:=x) h o hx) K
  --> D : ∀ {x : ℝ}, x ∈ Set.uIcc (rr k) (rr (k + 1)) → ka a k * (R x - R (rr k)) ^ 2 ≤ ka a k * ((rr (k + 1) - rr k) * ∫ (r : ℝ) in rr k..rr (k + 1), deriv R r ^ 2)
  have P := p fun i => [R (rr k),y,z,R (rr (k+1))-R (rr k),R u-R (rr k),R v-R (rr k)].getD i 0
  --> P : 0 ≤ ∑ i ∈ range 6, ∑ j ∈ range 6, [R (rr k), y, z, R (rr (k + 1)) - R (rr k), R u - R (rr k), R v - R (rr k)].getD i 0 * CM a l k i j * [R (rr k), y, z, R (rr (k + 1)) - R (rr k), R u - R (rr k), R v - R (rr k)].getD j 0
  simp [sum_range_succ,CM,QB,dl] at P
  rw [eu]; unfold QQ QB
  linear_combination P+A+0.999*D Set.right_mem_uIcc+0.0003*D hu+0.0007*D hv
lemma rad (H : R.Facts) {a l f} (ha : a<7) (hl : l<4) (h : Test f) :
    0 ≤ radialEnergy (st (ww a)) (st (vp a)) l f + ∑ j ∈ range 2, (∫ r in Set.Ioi 0, r^2*(st (ph a l j) r*f r))^2 := by
  obtain ⟨h1,h2,h3,h4,-⟩ := H
  --> h1 : ∀ a < 7, ∀ l < 4, ∀ k < 19999, psd 6 fun i j => CM a l (k + 1) i j
  --> h2 : ∀ a < 7, ∀ l < 4, ∀ j < 2, ph a l j 0 = 0 ∧ ph a l j 20000 = 0
  --> h3 : ∀ a < 7, ∀ l < 4, 0 ≤ PP a l 0 1 ∧ ∀ j < 6, PP a l j 20000 = dl j 2 + dl j 5
  --> h4 : ∀ a < 7, 0 ≤ vp a 0 ∧ vp a 20000 = 0
  have c := h.1.continuous
  --> c : Continuous f
  have c' := h.1.continuous_deriv (by simp)
  --> c' : Continuous (deriv f)
  have C k : Continuous (den a l f k) := by unfold den; /-> ⊢ Continuous fun r => ww a k * ((r ^ 2 * deriv f r ^ 2 + ↑l * (↑l + 1) * f r ^ 2) / 2) + r ^ 2 * vp a k * f r ^ 2 -/ fun_prop
  have P k (p : 0 ≤ vp a k) r : 0 ≤ den a l f k r := by have := ww0 a k; unfold den; /-> this : 0 ≤ ww a k  ⊢ 0 ≤ ww a k * ((r ^ 2 * deriv f r ^ 2 + ↑l * (↑l + 1) * f r ^ 2) / 2) + r ^ 2 * vp a k * f r ^ 2 -/ positivity
  have z := h2 a ha l hl
  --> z : ∀ j < 2, ph a l j 0 = 0 ∧ ph a l j 20000 = 0
  have I n (hn : n ≤ 19999) : 0 ≤ (∑ k ∈ range (n+1), ∫ r in rr k..rr (k+1), den a l f k r)+QQ a l (n+1) (f (rr (n+1))) (∑ k ∈ range (n+1), ph a l 0 k*∫ r in rr k..rr (k+1), f r*r^2) (∑ k ∈ range (n+1), ph a l 1 k*∫ r in rr k..rr (k+1), f r*r^2) := by
    induction n with
    | zero =>
      --> hn : 0 ≤ 19999
      --> ⊢ 0 ≤ (∑ k ∈ range (0 + 1), …) + QQ a l (0 + 1) (f (rr (0 + 1))) (∑ k ∈ range (0 + 1), …) (∑ k ∈ range (0 + 1), …)
      simp only [zero_add,sum_range_one,(z 0 (by omega)).1,(z 1 (by omega)).1,QQ,QB,zero_mul,mul_zero,add_zero,mul_assoc]
      --> ⊢ 0 ≤ (∫ (r : ℝ) in rr 0..rr 1, den a l f 0 r) + PP a l 0 1 * (f (rr 1) * f (rr 1))
      exact add_nonneg (intervalIntegral.integral_nonneg (rrm one_pos).le fun r _ => P 0 (h4 a ha).1 r) (mul_nonneg (h3 a ha l hl).1 (mul_self_nonneg _))
    | succ n ih =>
      --> ih : n ≤ 19999 → 0 ≤ (∑ k ∈ range (n + 1), ∫ (r : ℝ) in rr k..rr (k + 1), den a l f k r) + QQ a l (n + 1) (f (rr (n + 1))) (∑ k ∈ range (n + 1), ph a l 0 k * ∫ (r : ℝ) in rr k..rr (k + 1), f r * r ^ 2) (∑ k ∈ range (n + 1), ph a l 1 k * ∫ (r : ℝ) in rr k..rr (k + 1), f r * r ^ 2)
      --> hn : n + 1 ≤ 19999
      --> ⊢ 0 ≤ (∑ k ∈ range (n + 1 + 1), …) + QQ a l (n + 1 + 1) (f (rr (n + 1 + 1))) (∑ k ∈ range (n + 1 + 1), …) (∑ k ∈ range (n + 1 + 1), …)
      simp only [sum_range_succ _ (n+1)]
      --> ⊢ 0 ≤ ((∑ k ∈ range (n + 1), …) + ∫ (r : ℝ) in rr (n + 1)..rr (n + 1 + 1), den a l f (n + 1) r) + QQ a l (n + 1 + 1) (f (rr (n + 1 + 1))) ((∑ k ∈ range (n + 1), …) + ph a l 0 (n + 1) * ∫ (r : ℝ) in rr (n + 1)..rr (n + 1 + 1), f r * r ^ 2) ((∑ k ∈ range (n + 1), …) + ph a l 1 (n + 1) * ∫ (r : ℝ) in rr (n + 1)..rr (n + 1 + 1), f r * r ^ 2)
      exact (ih (by omega)).trans ((add_le_add le_rfl (cell h (h1 a ha l hl n hn) _ _)).trans_eq (add_assoc ..).symm)
  have J := I 19999 le_rfl
  --> J : 0 ≤ (∑ k ∈ range (19999 + 1), ∫ (r : ℝ) in rr k..rr (k + 1), den a l f k r) + QQ a l (19999 + 1) (f (rr (19999 + 1))) (∑ k ∈ range (19999 + 1), ph a l 0 k * ∫ (r : ℝ) in rr k..rr (k + 1), f r * r ^ 2) (∑ k ∈ range (19999 + 1), ph a l 1 k * ∫ (r : ℝ) in rr k..rr (k + 1), f r * r ^ 2)
  have e x y z : QQ a l 20000 x y z=y^2+z^2 := by simp [QQ,QB,(h3 a ha l hl).2,dl,sq]
  rw [show 19999+1=20000 from rfl,e] at J
  --> J : 0 ≤ (∑ k ∈ range 20000, …) + ((∑ k ∈ range 20000, …) ^ 2 + (∑ k ∈ range 20000, …) ^ 2)
  have E : radialEnergy (st (ww a)) (st (vp a)) l f = _ := cells (den a l f) C ((C _).integrable_of_hasCompactSupport (.intro (IsCompact.union h.2 h.2.deriv) fun r hr => by
    --> r : ℝ;  hr : r ∉ tsupport f ∪ tsupport (deriv f)  ⊢ den a l f 20000 r = 0
    simp [den,image_eq_zero_of_notMem_tsupport (not_or.1 hr).1,image_eq_zero_of_notMem_tsupport (not_or.1 hr).2])).integrableOn
  --> E : radialEnergy (st (ww a)) (st (vp a)) l f = (∑ k ∈ range 20000, ∫ (r : ℝ) in rr k..rr (k + 1), den a l f k r) + ∫ (r : ℝ) in Set.Ioi (rr 20000), den a l f 20000 r
  rw [sum_range_succ,sum_range_one,E,cells2 _ (z 0 (by omega)).2 f c,cells2 _ (z 1 (by omega)).2 f c]
  --> ⊢ 0 ≤ ((∑ k ∈ range 20000, ∫ (r : ℝ) in rr k..rr (k + 1), den a l f k r) + ∫ (r : ℝ) in Set.Ioi (rr 20000), den a l f 20000 r) + ((∑ k ∈ range 20000, ph a l 0 k * ∫ (r : ℝ) in rr k..rr (k + 1), f r * r ^ 2) ^ 2 + (∑ k ∈ range 20000, ph a l 1 k * ∫ (r : ℝ) in rr k..rr (k + 1), f r * r ^ 2) ^ 2)
  exact J.trans (add_le_add (le_add_of_nonneg_right (integral_nonneg (P _ (h4 a ha).2.ge))) le_rfl)
def orb (a l : ℕ) (m : ℤ) (j : ℕ) (x : Space) := timesHarmonic (st (ph a l j)) l m (x-pos a)
lemma orbr {a l j} (m) (z : ph a l j 20000=0) : Rapid (orb a l m j) := by
  have c : Continuous (solidHarmonic l m) := by fun_prop
  refine ⟨by unfold orb timesHarmonic; fun_prop,fun n => ?_⟩
  --> n : ℕ  ⊢ ∃ C, ∀ (x : Space), (1 + ‖x‖) ^ n * |orb a l m j x| ≤ C
  obtain ⟨C,hC⟩ := (isCompact_closedBall (0:Space) 1).exists_bound_of_continuousOn c.continuousOn
  --> C : ℝ;  hC : ∀ x ∈ Metric.closedBall 0 1, ‖solidHarmonic l m x‖ ≤ C
  obtain ⟨D,hD⟩ : ∃ D, ∀ r, |st (ph a l j) r| ≤ D := ⟨_,stb _⟩
  have := rr0 20000
  --> this : 0 ≤ rr 20000
  refine ⟨(1+(rr 20000+‖pos a‖))^n*(|D| * |C|),fun x => ?_⟩
  --> x : Space  ⊢ (1 + ‖x‖) ^ n * |orb a l m j x| ≤ (1 + (rr 20000 + ‖pos a‖)) ^ n * (|D| * |C|)
  unfold orb timesHarmonic
  --> ⊢ (1 + ‖x‖) ^ n * |st (ph a l j) ‖x - pos a‖ * solidHarmonic l m (‖x - pos a‖⁻¹ • (x - pos a))| ≤ …
  rcases le_total (rr 20000) ‖x-pos a‖ with g|g
  --> g : rr 20000 ≤ ‖x - pos a‖
  · rw [st,le_antisymm (ixN _) ((leix (norm_nonneg _) le_rfl).2 g),z,zero_mul,abs_zero,mul_zero]; /-> ⊢ 0 ≤ (1 + (rr 20000 + ‖pos a‖)) ^ n * (|D| * |C|) -/ positivity
  --> g : ‖x - pos a‖ ≤ rr 20000
  · rw [abs_mul]; gcongr (1+?_)^n*(?_*?_)
    --> ⊢ ‖x‖ ≤ rr 20000 + ‖pos a‖
    · linarith [norm_sub_norm_le x (pos a)]
    --> ⊢ |st (ph a l j) ‖x - pos a‖| ≤ |D|
    · exact (hD _).trans (le_abs_self _)
    --> ⊢ |solidHarmonic l m (‖x - pos a‖⁻¹ • (x - pos a))| ≤ |C|
    · exact (hC _ (by simp [norm_smul,inv_mul_le_one])).trans (le_abs_self _)
lemma orbn {a l j : ℕ} {m} (hm : m ∈ Icc (-l:ℤ) l) (z : ph a l j 20000=0) : ∫ x, orb a l m j x^2 = ∑ k ∈ range 20000, ph a l j k^2*mm k := by
  have r := orbr m z
  --> r : Rapid (orb a l m j)
  have i : Integrable fun x => orb a l m j x*orb a l m j x := by fun_prop
  have i := i.comp_add_right (pos a)
  --> i : Integrable (fun t => orb a l m j (t + pos a) * orb a l m j (t + pos a)) volume
  rw [← integral_add_right_eq_self _ (pos a)]
  --> ⊢ ∫ (x : Space), orb a l m j (x + pos a) ^ 2 ∂volume = ∑ k ∈ range 20000, ph a l j k ^ 2 * mm k
  simp only [orb,add_sub_cancel_right,sq] at i ⊢
  --> i : Integrable (fun t => timesHarmonic (st (ph a l j)) l m t * timesHarmonic (st (ph a l j)) l m t) volume
  --> ⊢ ∫ (x : Space), timesHarmonic (st (ph a l j)) l m x * timesHarmonic (st (ph a l j)) l m x ∂volume = ∑ x ∈ range 20000, ph a l j x * ph a l j x * mm x
  rw [integral_timesHarmonic_mul_timesHarmonic hm hm i,if_pos ⟨rfl,rfl⟩]
  --> ⊢ ∫ (r : ℝ) in Set.Ioi 0, r ^ 2 * (st (ph a l j) r * st (ph a l j) r) = …
  have := cells2 (fun k => ph a l j k*ph a l j k) (by simp [z]) (fun _ => 1) continuous_const
  --> this : ∫ (r : ℝ) in Set.Ioi 0, r ^ 2 * (st (fun k => ph a l j k * ph a l j k) r * 1) = ∑ k ∈ range 20000, ph a l j k * ph a l j k * ∫ (r : ℝ) in rr k..rr (k + 1), 1 * r ^ 2
  have e k : ∫ r in rr k..rr (k+1), r^2 = mm k := by norm_num [mm]
  simpa only [st,mul_one,one_mul,e] using this
lemma atomB (H : R.Facts) {a u} (ha : a<7) (h : Test u) :
    0 ≤ (∫ x, st (ww a) ‖x-pos a‖*(gradSq u x/2)+st (vp a) ‖x-pos a‖*u x^2)+∑ l ∈ range 3, ∑ m ∈ Icc (-l:ℤ) l, ∑ j ∈ range 2, (∫ x, orb a l m j x*u x)^2 := by
  have A := sum_radialEnergy_le (w:=st (ww a)) (v:=st (vp a)) (pos a) 3 h (fun _ _ => ww0 ..) (stl _) (locallyIntegrableOn_univ.1 (((stl _).locallyIntegrableOn _).continuousOn_mul (by fun_prop) isOpen_univ.isLocallyClosed)) (stm _) (stm _) fun f hf => by
    --> f : ℝ → ℝ;  hf : Test f  ⊢ 0 ≤ radialEnergy (st (ww a)) (st (vp a)) 3 f
    have z j hj r : st (ph a 3 j) r=0 := H.2.2.2.2.1 a ha j hj _ (Nat.lt_succ_of_le (ixN r))
    simpa [sum_range_succ,z] using rad H (l:=3) ha (by omega) hf
  --> A : ∑ l ∈ range 3, ∑ m ∈ Icc (-↑l) ↑l, radialEnergy (st (ww a)) (st (vp a)) l (partialWave (pos a) l m u) ≤ ∫ (x : Space), st (ww a) ‖x - pos a‖ * (gradSq u x / 2) + st (vp a) ‖x - pos a‖ * u x ^ 2
  refine le_trans ?_ (add_le_add A le_rfl)
  --> ⊢ 0 ≤ ∑ l ∈ range 3, ∑ m ∈ Icc (-↑l) ↑l, radialEnergy (st (ww a)) (st (vp a)) l (partialWave (pos a) l m u) + …
  simp only [← sum_add_distrib]
  --> ⊢ 0 ≤ ∑ x ∈ range 3, ∑ x_1 ∈ Icc (-↑x) ↑x, (radialEnergy (st (ww a)) (st (vp a)) x (partialWave (pos a) x x_1 u) + ∑ j ∈ range 2, (∫ (x_2 : Space), orb a x x_1 j x_2 * u x_2) ^ 2)
  refine sum_nonneg fun l hl => sum_nonneg fun m _ => ?_
  --> l : ℕ;  hl : l ∈ range 3;  m : ℤ;  x✝ : m ∈ Icc (-↑l) ↑l
  --> ⊢ 0 ≤ radialEnergy (st (ww a)) (st (vp a)) l (partialWave (pos a) l m u) + ∑ j ∈ range 2, (∫ (x : Space), orb a l m j x * u x) ^ 2
  have hl : l<4 := by grind
  refine (rad H ha hl (test_partialWave h (pos a) l m)).trans_eq (congrArg _ (sum_congr rfl fun j hj => ?_))
  --> j : ℕ;  hj : j ∈ range 2
  --> ⊢ (∫ (r : ℝ) in Set.Ioi 0, r ^ 2 * (st (ph a l j) r * partialWave (pos a) l m u r)) ^ 2 = …
  have r := orbr m (H.2.1 a ha l hl j (mem_range.1 hj)).2
  --> r : Rapid (orb a l m j)
  have i : Integrable fun x => orb a l m j x*u x := by fun_prop
  rw [← integral_timesHarmonic_mul _ i]; /-> ⊢ (∫ (x : Space), timesHarmonic (st (ph a l j)) l m (x - pos a) * u x) ^ 2 = … -/ rfl
end
end

-- Module L
def L.Facts : Prop :=
  (∀ «a» : ℕ, «a» < (98 : ℕ) → (((0 : ℝ) ≤ (Numerics.«qq» «a»)) ∧ ((0 : ℝ) < (Numerics.«vv» «a»)))) ∧
  (∀ «a» : ℕ, «a» < (7 : ℕ) → (∀ «k» : ℕ, «k» < (20000 : ℕ) → (((Numerics.«wn» «a» («k» + (1 : ℕ))) ≤ (Numerics.«wn» «a» «k»)) ∧ (((Numerics.«yn» «a» («k» + (1 : ℕ))) ≤ … (the rest restates the numerics in Lean)
section
open QM Numerics Finset
noncomputable section
lemma nsq (x y : Space) : ‖x-y‖^2=∑ k, (x k-y k)^2 := by simp [EuclideanSpace.norm_sq_eq]
lemma xn {a} (h : a<7) (k : Fin 3) : (XN a k:ℝ)=1000*pos a k+7000 ∧ XN a k ≤ 14000 := by
  interval_cases a <;> fin_cases k <;> norm_num [XN,pos,XX]
lemma axis (x : Space) (k : Fin 3) : ∃ i<700, ∀ a<7, (dd a k i:ℝ) ≤ 1000000*(x k-pos a k)^2 := by
  let t := 1000*x k+7000
  obtain ⟨i,e⟩ : ∃ i, i=min 699 (⌊t⌋₊/20) := ⟨_,rfl⟩
  refine ⟨i,by omega,fun a ha => ?_⟩
  --> a : ℕ;  ha : a < 7
  obtain ⟨p,q⟩ := xn ha k
  --> p : ↑(XN a ↑k) = 1000 * (pos a).ofLp k + 7000;  q : XN a ↑k ≤ 14000
  rw [show 1000000*(x k-pos a k)^2=|t-XN a k|^2 by rw [sq_abs,p]; ring,dd,Nat.cast_pow]
  --> ⊢ ↑(20 * i - XN a ↑k + (XN a ↑k - (20 * i + 20))) ^ 2 ≤ |t - ↑(XN a ↑k)| ^ 2
  gcongr
  --> ⊢ ↑(20 * i - XN a ↑k + (XN a ↑k - (20 * i + 20))) ≤ |t - ↑(XN a ↑k)|
  generalize XN a k=n at *
  --> n : ℕ;  p : ↑n = 1000 * (pos a).ofLp k + 7000;  q : n ≤ 14000
  --> ⊢ ↑(20 * i - n + (n - (20 * i + 20))) ≤ |t - ↑n|
  by_cases g : n<20*i
  --> g : n < 20 * i
  · have := (Nat.le_floor_iff' (by omega)).1 (show 20*i ≤ ⌊t⌋₊ by omega)
    --> this : ↑(20 * i) ≤ t
    rw [show n-(20*i+20)=0 by omega,add_zero,Nat.cast_sub g.le]; /-> ⊢ ↑(20 * i) - ↑n ≤ |t - ↑n| -/ linarith [le_abs_self (t-n)]
  --> g : ¬n < 20 * i
  rw [show 20*i-n=0 by omega,zero_add]
  --> ⊢ ↑(n - (20 * i + 20)) ≤ |t - ↑n|
  by_cases g : 20*i+20<n
  --> g : 20 * i + 20 < n
  · have := Nat.lt_of_floor_lt (show ⌊t⌋₊<20*i+20 by omega)
    --> this : t < ↑(20 * i + 20)
    rw [Nat.cast_sub g.le]; /-> ⊢ ↑n - ↑(20 * i + 20) ≤ |t - ↑n| -/ linarith [neg_le_abs (t-n)]
  --> g : ¬20 * i + 20 < n
  rw [show n-(20*i+20)=0 by omega]; /-> ⊢ ↑0 ≤ |t - ↑n| -/ simp
lemma grid (H : L.Facts) (x : Space) : (∑ a ∈ range 7, wn a (ix ‖x-pos a‖)) ≤ 99994000 ∧ ∀ b<7, (∑ a ∈ range 7, yn a (ix ‖x-pos a‖))+sn b (ix ‖x-pos b‖) ≤ CC := by
  obtain ⟨-,h1,-,h2,h3,-⟩ := H
  --> h1 : ∀ a < 7, ∀ k < 20000, wn a (k + 1) ≤ wn a k ∧ yn a (k + 1) ≤ yn a k ∧ sn a (k + 1) ≤ sn a k
  --> h2 : ∀ m < 300000, KK m ≤ 20000 ∧ rr (KK m) ^ 2 * 1000 ≤ ↑m
  --> h3 : ∀ i < 700, ∀ j < 700, ∀ k < 700, ∑ a ∈ range 7, wn a (ki a i j k) ≤ 99994000 ∧ ∀ b < 7, ∑ a ∈ range 7, yn a (ki a i j k) + sn b (ki b i j k) ≤ CC
  choose i hi d using axis x
  --> i : Fin 3 → ℕ;  hi : ∀ (k : Fin 3), i k < 700
  --> d : ∀ (k : Fin 3), ∀ a < 7, ↑(dd a (↑k) (i k)) ≤ 1000000 * (x.ofLp k - (pos a).ofLp k) ^ 2
  have M a (ha : a<7) m n (o : m ≤ n) : n ≤ 20000 → wn a n ≤ wn a m ∧ yn a n ≤ yn a m ∧ sn a n ≤ sn a m := by
    induction n,o using Nat.le_induction with
    --> ⊢ m ≤ 20000 → wn a m ≤ wn a m ∧ yn a m ≤ yn a m ∧ sn a m ≤ sn a m
    | base => simp
    --> ih : n ≤ 20000 → wn a n ≤ wn a m ∧ yn a n ≤ yn a m ∧ sn a n ≤ sn a m
    --> ⊢ n + 1 ≤ 20000 → wn a (n + 1) ≤ wn a m ∧ yn a (n + 1) ≤ yn a m ∧ sn a (n + 1) ≤ sn a m
    | succ n _ ih => intro g; have := h1 a ha n g; /-> g : n + 1 ≤ 20000;  this : wn a (n + 1) ≤ wn a n ∧ yn a (n + 1) ≤ yn a n ∧ sn a (n + 1) ≤ sn a n -/ omega
  have K a (ha : a<7) : ki a (i 0) (i 1) (i 2) ≤ ix ‖x-pos a‖ := by
    unfold ki
    --> ⊢ KK (min 299999 ((dd a 0 (i 0) + dd a 1 (i 1) + dd a 2 (i 2)) / 1000)) ≤ ix ‖x - pos a‖
    generalize e : min 299999 ((dd a 0 (i 0)+dd a 1 (i 1)+dd a 2 (i 2))/1000)=m
    --> m : ℕ;  e : min 299999 ((dd a 0 (i 0) + dd a 1 (i 1) + dd a 2 (i 2)) / 1000) = m
    --> ⊢ KK m ≤ ix ‖x - pos a‖
    obtain ⟨p,q⟩ := h2 m (by omega)
    --> p : KK m ≤ 20000;  q : rr (KK m) ^ 2 * 1000 ≤ ↑m
    have : m*1000 ≤ dd a (0:Fin 3) (i 0)+dd a (1:Fin 3) (i 1)+dd a (2:Fin 3) (i 2) := by
      change _ ≤ dd a 0 _+dd a 1 _+dd a 2 _; /-> ⊢ m * 1000 ≤ dd a 0 (i 0) + dd a 1 (i 1) + dd a 2 (i 2) -/ omega
    have := (Nat.cast_le (α:=ℝ)).2 this
    --> this : ↑(m * 1000) ≤ ↑(dd a (↑0) (i 0) + dd a (↑1) (i 1) + dd a (↑2) (i 2))
    simp only [Nat.cast_add,Nat.cast_mul,Nat.cast_ofNat] at this
    --> this : ↑m * 1000 ≤ ↑(dd a (↑0) (i 0)) + ↑(dd a (↑1) (i 1)) + ↑(dd a (↑2) (i 2))
    rw [leix (norm_nonneg _) p,← sq_le_sq₀ (rr0 _) (norm_nonneg _),nsq,Fin.sum_univ_three]
    --> ⊢ rr (KK m) ^ 2 ≤ (x.ofLp 0 - (pos a).ofLp 0) ^ 2 + (x.ofLp 1 - (pos a).ofLp 1) ^ 2 + (x.ofLp 2 - (pos a).ofLp 2) ^ 2
    linarith [d 0 a ha,d 1 a ha,d 2 a ha]
  have m a ha := M a ha _ _ (K a ha) (ixN _)
  --> m : ∀ a < 7, wn a (ix ‖x - pos a‖) ≤ wn a (ki a (i 0) (i 1) (i 2)) ∧ yn a (ix ‖x - pos a‖) ≤ yn a (ki a (i 0) (i 1) (i 2)) ∧ sn a (ix ‖x - pos a‖) ≤ sn a (ki a (i 0) (i 1) (i 2))
  obtain ⟨p,q⟩ := h3 _ (hi 0) _ (hi 1) _ (hi 2)
  --> p : ∑ a ∈ range 7, wn a (ki a (i 0) (i 1) (i 2)) ≤ 99994000
  --> q : ∀ b < 7, ∑ a ∈ range 7, yn a (ki a (i 0) (i 1) (i 2)) + sn b (ki b (i 0) (i 1) (i 2)) ≤ CC
  exact ⟨(sum_le_sum fun a h => (m a (mem_range.1 h)).1).trans p,fun b hb => (add_le_add (sum_le_sum fun a h => (m a (mem_range.1 h)).2.1) (m b hb).2.2).trans (q b hb)⟩
lemma sscale (m r : ℝ) : softCoulomb m r*r=softCoulomb (m*r) 1 := by
  have := intervalIntegral.smul_integral_comp_mul_right (a:=0) (b:=m) (fun t => Real.exp (-t^2)) r
  --> this : r • ∫ (x : ℝ) in 0..m, Real.exp (-(x * r) ^ 2) = ∫ (x : ℝ) in 0 * r..m * r, Real.exp (-x ^ 2)
  simp only [softCoulomb,zero_mul,smul_eq_mul,mul_pow,one_pow,mul_one,neg_mul] at *
  --> this : r * ∫ (x : ℝ) in 0..m, Real.exp (-(x ^ 2 * r ^ 2)) = ∫ (x : ℝ) in 0..m * r, Real.exp (-x ^ 2)
  rw [← this]; /-> ⊢ … = 2 / √Real.pi * (r * ∫ (x : ℝ) in 0..m, Real.exp (-(x ^ 2 * r ^ 2))) -/ ring
lemma pot (H : L.Facts) {a} (ha : a<7) {r W : ℝ} (hr : 0<r) (w0 : 0<W) (w : W ≤ wid (sn a (ix r))) :
    st (vp a) r-yy a (ix r) ≤ (∑ j ∈ range 14, qq (14*a+j)*softCoulomb (1/√(W+vv (14*a+j))) r)-ZZ a/r+0.000001*(1/r^2) := by
  obtain ⟨h1,-,-,-,-,h2,h3,-⟩ := H
  --> h1 : ∀ a < 98, 0 ≤ qq a ∧ 0 < vv a
  --> h2 : ∀ a < 7, ∀ k < 20000, max ((vp a k - yy a k) * rr k) ((vp a k - yy a k) * rr (k + 1)) ≤ GG a k + 1e-6 / rr (k + 1)
  --> h3 : ∀ a < 7, vp a 20000 = 0 ∧ 0 ≤ GG a 20000 + yy a 20000 * rr 20000
  have lo := (leix hr.le (ixN r)).1 le_rfl
  --> lo : rr (ix r) ≤ r
  have G : GG a (ix r) ≤ (∑ j ∈ range 14, qq (14*a+j)*softCoulomb (1/√(W+vv (14*a+j))) r)*r-ZZ a := by
    rw [sum_mul]
    --> ⊢ GG a (ix r) ≤ ∑ i ∈ range 14, qq (14 * a + i) * softCoulomb (1 / √(W + vv (14 * a + i))) r * r - ZZ a
    refine sub_le_sub_right (sum_le_sum fun j hj => ?_) _
    --> j : ℕ;  hj : j ∈ range 14
    --> ⊢ qq (14 * a + j) * (fun j => have m := 1 / √(wid (sn a (ix r)) + vv (14 * a + j)) * rr (ix r); 2 * m / √Real.pi * boys 0 (m ^ 2)) j ≤ qq (14 * a + j) * softCoulomb (1 / √(W + vv (14 * a + j))) r * r
    obtain ⟨q,v⟩ := h1 (14*a+j) (by have := mem_range.1 hj; /-> this : j < 14  ⊢ 14 * a + j < 98 -/ omega)
    --> q : 0 ≤ qq (14 * a + j);  v : 0 < vv (14 * a + j)
    rw [mul_assoc (qq _),sscale]
    --> ⊢ … ≤ qq (14 * a + j) * softCoulomb (1 / √(W + vv (14 * a + j)) * r) 1
    refine mul_le_mul_of_nonneg_left ?_ q
    --> ⊢ (fun j => have m := 1 / √(wid (sn a (ix r)) + vv (14 * a + j)) * rr (ix r); 2 * m / √Real.pi * boys 0 (m ^ 2)) j ≤ softCoulomb (1 / √(W + vv (14 * a + j)) * r) 1
    have := rr0 (ix r)
    --> this : 0 ≤ rr (ix r)
    have := softCoulomb_mono 1 (show 1/√(wid (sn a (ix r))+vv (14*a+j))*rr (ix r) ≤ 1/√(W+vv (14*a+j))*r by gcongr)
    --> this : (fun x => softCoulomb x 1) (1 / √(wid (sn a (ix r)) + vv (14 * a + j)) * rr (ix r)) ≤ (fun x => softCoulomb x 1) (1 / √(W + vv (14 * a + j)) * r)
    simpa only [softCoulomb_eq_boys,one_pow,mul_one] using this
  refine le_of_mul_le_mul_right ?_ hr
  --> ⊢ (st (vp a) r - yy a (ix r)) * r ≤ (… + 1e-6 * (1 / r ^ 2)) * r
  rw [add_mul,sub_mul _ (_/r),div_mul_cancel₀ _ hr.ne',show 0.000001*(1/r^2)*r=0.000001/r by field_simp,st]
  --> ⊢ (vp a (ix r) - yy a (ix r)) * r ≤ (∑ j ∈ range 14, …) * r - ZZ a + 1e-6 / r
  rcases (ixN r).lt_or_eq with g|g
  --> g : ix r < 20000
  · have up : r ≤ rr (ix r+1) := le_of_not_ge ((leix (k:=ix r+1) hr.le g).not.1 (by omega))
    have : 0.000001/rr (ix r+1) ≤ 0.000001/r := by gcongr
    obtain ⟨p,q⟩ := max_le_iff.1 (h2 a ha _ g)
    --> p : (vp a (ix r) - yy a (ix r)) * rr (ix r) ≤ GG a (ix r) + 1e-6 / rr (ix r + 1)
    --> q : (vp a (ix r) - yy a (ix r)) * rr (ix r + 1) ≤ GG a (ix r) + 1e-6 / rr (ix r + 1)
    rcases le_total 0 (vp a (ix r)-yy a (ix r)) with s|s
    --> s : 0 ≤ vp a (ix r) - yy a (ix r)
    · linarith [mul_le_mul_of_nonneg_left up s]
    --> s : vp a (ix r) - yy a (ix r) ≤ 0
    · linarith [mul_le_mul_of_nonpos_left lo s]
  --> g : ix r = 20000
  · rw [g] at G lo ⊢
    --> lo : rr 20000 ≤ r
    --> G : GG a 20000 ≤ (∑ j ∈ range 14, qq (14 * a + j) * softCoulomb (1 / √(W + vv (14 * a + j))) r) * r - ZZ a
    --> ⊢ (vp a 20000 - yy a 20000) * r ≤ …
    have : 0 ≤ 0.000001/r := by positivity
    rw [(h3 a ha).1]
    --> ⊢ (0 - yy a 20000) * r ≤ …
    linarith [(h3 a ha).2,mul_le_mul_of_nonneg_left lo (show 0 ≤ yy a 20000 by unfold yy; /-> ⊢ 0 ≤ ↑(yn a 20000) / 100000000 -/ positivity)]
def VT (x : Space) := ∑ a ∈ range 7, (st (vp a) ‖x-pos a‖-0.000001*(1/‖x-pos a‖^2))
@[fun_prop] lemma vtw : Weight VT := by
  have := fun a => (sts (vp a) (pos a)).weight
  --> this : ∀ (a : ℕ), Weight fun x => st (vp a) ‖x - pos a‖
  unfold VT; /-> ⊢ Weight fun x => ∑ a ∈ range 7, (st (vp a) ‖x - pos a‖ - 1e-6 * (1 / ‖x - pos a‖ ^ 2)) -/ fun_prop
lemma pot2 (H : L.Facts) (x : Space) (hx : ∀ a, x ≠ pos a) : ∃ W, 0<W ∧ VT x-(CC:ℝ)/100000000+∑ a ∈ range 7, ZZ a/‖x-pos a‖ ≤ ∑ a ∈ range 98, qq a*softCoulomb (1/√(W+vv a)) ‖x-pos (a/14)‖-1/√(2*Real.pi*W) := by
  obtain ⟨b,hb,m⟩ := exists_max_image (range 7) (fun a => sn a (ix ‖x-pos a‖)) (by simp)
  --> b : ℕ;  hb : b ∈ range 7;  m : ∀ x' ∈ range 7, sn x' (ix ‖x - pos x'‖) ≤ sn b (ix ‖x - pos b‖)
  have p := H.2.2.1 b (mem_range.1 hb) _ (Nat.lt_succ_of_le (ixN ‖x-pos b‖))
  --> p : 0 < sn b (ix ‖x - pos b‖)
  have g := (grid H x).2 b (mem_range.1 hb)
  --> g : ∑ a ∈ range 7, yn a (ix ‖x - pos a‖) + sn b (ix ‖x - pos b‖) ≤ CC
  generalize sn b (ix ‖x-pos b‖)=s at *
  --> s : ℕ;  m : ∀ x' ∈ range 7, sn x' (ix ‖x - pos x'‖) ≤ s;  p : 0 < s
  --> g : ∑ a ∈ range 7, yn a (ix ‖x - pos a‖) + s ≤ CC
  have w : 0<wid s := by unfold wid; /-> ⊢ 0 < 1 / (2 * Real.pi * (↑s / 100000000) ^ 2) -/ positivity
  refine ⟨_,w,?_⟩
  --> ⊢ … ≤ ∑ a ∈ range 98, qq a * softCoulomb (1 / √(wid s + vv a)) ‖x - pos (a / 14)‖ - 1 / √(2 * Real.pi * wid s)
  have A := sum_le_sum fun a ha => pot H (mem_range.1 ha) (norm_sub_pos_iff.2 (hx a)) w (by
    --> a : ℕ;  ha : a ∈ range 7  ⊢ wid s ≤ wid (sn a (ix ‖x - pos a‖))
    have := H.2.2.1 a (mem_range.1 ha) _ (Nat.lt_succ_of_le (ixN ‖x-pos a‖))
    --> this : 0 < sn a (ix ‖x - pos a‖)
    have := m a ha
    --> this : sn a (ix ‖x - pos a‖) ≤ s
    unfold wid; /-> ⊢ 1 / (2 * Real.pi * (↑s / 100000000) ^ 2) ≤ 1 / (2 * Real.pi * (↑(sn a (ix ‖x - pos a‖)) / 100000000) ^ 2) -/ gcongr)
  --> A : ∑ i ∈ range 7, (st (vp i) ‖x - pos i‖ - yy i (ix ‖x - pos i‖)) ≤ ∑ i ∈ range 7, (∑ j ∈ range 14, qq (14 * i + j) * softCoulomb (1 / √(wid s + vv (14 * i + j))) ‖x - pos i‖ - ZZ i / ‖x - pos i‖ + 1e-6 * (1 / ‖x - pos i‖ ^ 2))
  have e := sum_range_div_mod 7 14 fun a j => qq (14*a+j)*softCoulomb (1/√(wid s+vv (14*a+j))) ‖x-pos a‖
  --> e : ∑ p ∈ range (7 * 14), qq (14 * (p / 14) + p % 14) * softCoulomb (1 / √(wid s + vv (14 * (p / 14) + p % 14))) ‖x - pos (p / 14)‖ = ∑ i ∈ range 7, ∑ j ∈ range 14, qq (14 * i + j) * softCoulomb (1 / √(wid s + vv (14 * i + j))) ‖x - pos i‖
  simp only [Nat.div_add_mod,Nat.reduceMul] at e
  --> e : ∑ x_1 ∈ range 98, qq x_1 * softCoulomb (1 / √(wid s + vv x_1)) ‖x - pos (x_1 / 14)‖ = …
  rw [e,show 2*Real.pi*wid s=(100000000/(s:ℝ))^2 by unfold wid; field_simp,Real.sqrt_sq (by positivity),one_div_div]
  --> ⊢ … ≤ ∑ i ∈ range 7, ∑ j ∈ range 14, qq (14 * i + j) * softCoulomb (1 / √(wid s + vv (14 * i + j))) ‖x - pos i‖ - ↑s / 100000000
  simp only [VT,yy,sum_sub_distrib,sum_add_distrib,← sum_div] at A ⊢
  --> A : ∑ x_1 ∈ range 7, st (vp x_1) ‖x - pos x_1‖ - (∑ i ∈ range 7, ↑(yn i (ix ‖x - pos i‖))) / 100000000 ≤ ∑ x_1 ∈ range 7, ∑ j ∈ range 14, qq (14 * x_1 + j) * softCoulomb (1 / √(wid s + vv (14 * x_1 + j))) ‖x - pos x_1‖ - ∑ x_1 ∈ range 7, ZZ x_1 / ‖x - pos x_1‖ + ∑ x_1 ∈ range 7, 1e-6 * (1 / ‖x - pos x_1‖ ^ 2)
  --> ⊢ ∑ x_1 ∈ range 7, st (vp x_1) ‖x - pos x_1‖ - ∑ x_1 ∈ range 7, 1e-6 * (1 / ‖x - pos x_1‖ ^ 2) - ↑CC / 100000000 + ∑ a ∈ range 7, ZZ a / ‖x - pos a‖ ≤ …
  rify at g
  --> g : ∑ x_1 ∈ range 7, ↑(yn x_1 (ix ‖x - pos x_1‖)) + ↑s ≤ ↑CC
  linarith
lemma oneb (H : L.Facts) (G : R.Facts) {u} (h : Test u) : 0 ≤ form₁ VT u u+∑ a ∈ range 7, ∑ l ∈ range 3, ∑ m ∈ Icc (-l:ℤ) l, ∑ j ∈ range 2, (∫ x, orb a l m j x*u x)^2 := by
  have A := sum_nonneg fun a ha => atomB G (mem_range.1 ha) h
  --> A : 0 ≤ ∑ i ∈ range 7, ((∫ (x : Space), st (ww i) ‖x - pos i‖ * (gradSq u x / 2) + st (vp i) ‖x - pos i‖ * u x ^ 2) + ∑ l ∈ range 3, ∑ m ∈ Icc (-↑l) ↑l, ∑ j ∈ range 2, (∫ (x : Space), orb i l m j x * u x) ^ 2)
  have W := fun f a => (sts f (pos a)).weight
  --> W : ∀ (f : ℕ → ℝ) (a : ℕ), Weight fun x => st f ‖x - pos a‖
  have r : Rapid (gradSq u) := by unfold gradSq; /-> ⊢ Rapid fun x => ∑ k, pd (unit k) u x ^ 2 -/ fun_prop
  have i f a : Integrable fun x => st f ‖x-pos a‖*(gradSq u x/2) := by fun_prop
  have j f a : Integrable fun x => st f ‖x-pos a‖*u x^2 := by fun_prop
  have p x : 0 ≤ gradSq u x := by unfold gradSq; /-> ⊢ 0 ≤ ∑ k, pd (unit k) u x ^ 2 -/ positivity
  have B : ∫ x, ∑ a ∈ range 7, st (ww a) ‖x-pos a‖*(gradSq u x/2) ≤ ∫ x, 0.49997*gradSq u x := integral_mono (by fun_prop) (by fun_prop) fun x => by
    --> x : Space  ⊢ ∑ a ∈ range 7, st (ww a) ‖x - pos a‖ * (gradSq u x / 2) ≤ 0.49997 * gradSq u x
    have g := (grid H x).1
    --> g : ∑ a ∈ range 7, wn a (ix ‖x - pos a‖) ≤ 99994000
    rify at g
    --> g : ∑ x_1 ∈ range 7, ↑(wn x_1 (ix ‖x - pos x_1‖)) ≤ 99994000
    simp only [← sum_mul,st,ww,← sum_div]; /-> ⊢ (∑ i ∈ range 7, ↑(wn i (ix ‖x - pos i‖))) / 100000000 * (gradSq u x / 2) ≤ 0.49997 * gradSq u x -/ nlinarith [p x]
  rw [integral_finsetSum _ fun a _ => i _ a,integral_const_mul] at B
  --> B : ∑ i ∈ range 7, ∫ (a : Space), st (ww i) ‖a - pos i‖ * (gradSq u a / 2) ≤ 0.49997 * ∫ (a : Space), gradSq u a
  have C := sum_le_sum fun a (_ : a ∈ range 7) => hardy h (pos a)
  --> C : ∑ i ∈ range 7, ∫ (x : Space), 1 / ‖x - pos i‖ ^ 2 * u x ^ 2 ≤ ∑ i ∈ range 7, 4 * ∫ (x : Space), gradSq u x
  rw [form₁_self vtw h.trial]
  --> ⊢ 0 ≤ ((∫ (x : Space), gradSq u x) / 2 + ∫ (x : Space), VT x * u x ^ 2) + …
  simp only [VT,sum_mul,sub_mul,mul_assoc]
  --> ⊢ 0 ≤ ((∫ (x : Space), gradSq u x) / 2 + ∫ (x : Space), ∑ x_1 ∈ range 7, (st (vp x_1) ‖x - pos x_1‖ * u x ^ 2 - 1e-6 * (1 / ‖x - pos x_1‖ ^ 2 * u x ^ 2))) + …
  simp (disch := fun_prop) only [integral_finsetSum,integral_sub,integral_const_mul]
  --> ⊢ 0 ≤ (∫ (x : Space), gradSq u x) / 2 + ∑ x ∈ range 7, ((∫ (a : Space), st (vp x) ‖a - pos x‖ * u a ^ 2) - 1e-6 * ∫ (a : Space), 1 / ‖a - pos x‖ ^ 2 * u a ^ 2) + …
  simp only [integral_add (i _ _) (j _ _),sum_add_distrib] at A
  --> A : 0 ≤ ((∑ x ∈ range 7, ∫ (a : Space), st (ww x) ‖a - pos x‖ * (gradSq u a / 2)) + ∑ x ∈ range 7, ∫ (a : Space), st (vp x) ‖a - pos x‖ * u a ^ 2) + ∑ x ∈ range 7, ∑ l ∈ range 3, ∑ m ∈ Icc (-↑l) ↑l, ∑ j ∈ range 2, (∫ (x_1 : Space), orb x l m j x_1 * u x_1) ^ 2
  rw [sum_const,card_range,nsmul_eq_mul,Nat.cast_ofNat] at C
  --> C : ∑ i ∈ range 7, ∫ (x : Space), 1 / ‖x - pos i‖ ^ 2 * u x ^ 2 ≤ 7 * (4 * ∫ (x : Space), gradSq u x)
  rw [sum_sub_distrib,← mul_sum]
  --> ⊢ 0 ≤ (∫ (x : Space), gradSq u x) / 2 + ((∑ x ∈ range 7, ∫ (a : Space), st (vp x) ‖a - pos x‖ * u a ^ 2) - 1e-6 * ∑ i ∈ range 7, ∫ (a : Space), 1 / ‖a - pos i‖ ^ 2 * u a ^ 2) + …
  have : 0 ≤ ∫ x, gradSq u x := integral_nonneg p
  linarith
lemma many (H : L.Facts) (G : R.Facts) : AtLeast (molecule 34 17 nuclei) (EN-EJ-34*((CC:ℝ)/100000000)-2*TR) := by
  intro u h P
  --> u : (Fin 34 → Space) → ℝ;  h : Test u;  P : (molecule 34 17 nuclei).Allowed u
  --> ⊢ … * ∫ (x : Fin 34 → Space), u x ^ 2 ≤ (molecule 34 17 nuclei).energy u
  let t := range 7 ×ˢ (range 3).sigma fun l : ℕ => Icc (-l:ℤ) l ×ˢ range 2
  have z a (ha : a ∈ range 7) l (hl : l ∈ range 3) j (hj : j ∈ range 2) := (G.2.1 a (mem_range.1 ha) l (Nat.lt_succ_of_lt (mem_range.1 hl)) j (mem_range.1 hj)).2
  --> z : ∀ a ∈ range 7, ∀ l ∈ range 3, ∀ j ∈ range 2, ph a l j 20000 = 0
  have F s := filling_squares (t:=t) (e:=0) (w:=fun _ => 1) (f:=fun p => orb p.1 p.2.1 p.2.2.1 p.2.2.2) s (show 17 ≤ 34 by omega) P h vtw (fun p hp => by
    --> s : ℕ;  p : ℕ × (_ : ℕ) × ℤ × ℕ;  hp : p ∈ t  ⊢ Rapid (orb p.1 p.2.fst p.2.snd.1 p.2.snd.2)
    simp only [t,mem_product,mem_sigma] at hp
    --> hp : p.1 ∈ range 7 ∧ p.2.fst ∈ range 3 ∧ p.2.snd.1 ∈ Icc (-↑p.2.fst) ↑p.2.fst ∧ p.2.snd.2 ∈ range 2
    exact orbr _ (z _ hp.1 _ hp.2.1 _ hp.2.2.2)) (by simp) (fun f hf => by simpa only [t,sum_product,sum_sigma,zero_mul,one_mul] using oneb H G hf)
  --> F : ∀ (s : ℕ), (↑(spinCount 34 17 s) * 0 - ∑ a ∈ t, 1 * ∫ (y : Space), orb a.1 a.2.fst a.2.snd.1 a.2.snd.2 y ^ 2) * ∫ (x : Config 34), u x ^ 2 ≤ ∑ i with spin 17 i = s, ((∫ (x : Config 34), gradSqOf i u x) / 2 + ∫ (x : Config 34), VT (x i) * u x ^ 2)
  have e : ∑ p ∈ t, ∫ y, orb p.1 p.2.1 p.2.2.1 p.2.2.2 y^2=TR := by
    simp only [t,sum_product,sum_sigma,TR]
    --> ⊢ ∑ x ∈ range 7, ∑ x_1 ∈ range 3, ∑ x_2 ∈ Icc (-↑x_1) ↑x_1, ∑ x_3 ∈ range 2, ∫ (y : Space), orb x x_1 x_2 x_3 y ^ 2 = ∑ a ∈ range 7, ∑ l ∈ range 3, (2 * ↑l + 1) * ∑ j ∈ range 2, ∑ k ∈ range 20000, ph a l j k ^ 2 * mm k
    refine sum_congr rfl fun a ha => sum_congr rfl fun l hl => ?_
    --> a : ℕ;  ha : a ∈ range 7;  l : ℕ;  hl : l ∈ range 3
    --> ⊢ ∑ x ∈ Icc (-↑l) ↑l, ∑ x_1 ∈ range 2, ∫ (y : Space), orb a l x x_1 y ^ 2 = …
    rw [sum_congr rfl fun m hm => sum_congr rfl fun j hj => orbn hm (z a ha l hl j hj),sum_const,show (Icc (-l:ℤ) l).card=2*l+1 by simp; omega,nsmul_eq_mul]
    --> ⊢ ↑(2 * l + 1) * … = (2 * ↑l + 1) * ∑ j ∈ range 2, ∑ k ∈ range 20000, ph a l j k ^ 2 * mm k
    simp only [Nat.cast_add,Nat.cast_mul,Nat.cast_ofNat,Nat.cast_one]
  have A := add_spins (F 0) (F 1)
  --> A : ((↑(spinCount 34 17 0) * 0 - ∑ a ∈ t, 1 * ∫ (y : Space), orb a.1 a.2.fst a.2.snd.1 a.2.snd.2 y ^ 2) * ∫ (x : Config 34), u x ^ 2) + (↑(spinCount 34 17 1) * 0 - ∑ a ∈ t, 1 * ∫ (y : Space), orb a.1 a.2.fst a.2.snd.1 a.2.snd.2 y ^ 2) * ∫ (x : Config 34), u x ^ 2 ≤ ∑ i, ((∫ (x : Config 34), gradSqOf i u x) / 2 + ∫ (x : Config 34), VT (x i) * u x ^ 2)
  simp only [one_mul,e,mul_zero,sum_add_distrib] at A
  --> A : ((0 - TR) * ∫ (x : Config 34), u x ^ 2) + (0 - TR) * ∫ (x : Config 34), u x ^ 2 ≤ ∑ x, (∫ (x_1 : Config 34), gradSqOf x u x_1) / 2 + ∑ x, ∫ (x_1 : Config 34), VT (x_1 x) * u x_1 ^ 2
  have w := (regular_molecule 34 17 nuclei).weight
  --> w : Weight (molecule 34 17 nuclei).potential
  have i (i : Fin 34) : Integrable fun x : Config 34 => VT (x i)*u x^2 := by have := vtw; /-> this : Weight VT -/ fun_prop
  have B : ∫ x, (∑ i, VT (x i)*u x^2)+(EN-EJ-34*((CC:ℝ)/100000000))*u x^2 ≤ ∫ x, (molecule 34 17 nuclei).potential x*u x^2 := by
    refine integral_mono_ae (by fun_prop) (by fun_prop) ?_
    --> ⊢ (fun x => …) ≤ᵐ[volume] fun x => …
    filter_upwards [ae_distinct,ae_all_iff.2 fun i : Fin 34 => ae_particle (ae_all_iff.2 fun a => volume.ae_ne (pos a)) i] with x d n
    --> x : Fin 34 → Space;  d : ∀ (i j : Fin 34), i ≠ j → x i ≠ x j
    --> n : ∀ (i : Fin 34) (i_1 : ℕ), x i ≠ pos i_1
    --> ⊢ ∑ i, VT (x i) * u x ^ 2 + (EN - EJ - 34 * (↑CC / 100000000)) * u x ^ 2 ≤ (molecule 34 17 nuclei).potential x * u x ^ 2
    rw [← sum_mul,← add_mul]
    --> ⊢ (∑ i, VT (x i) + (EN - EJ - 34 * (↑CC / 100000000))) * u x ^ 2 ≤ (molecule 34 17 nuclei).potential x * u x ^ 2
    refine mul_le_mul_of_nonneg_right ?_ (sq_nonneg _)
    --> ⊢ ∑ i, VT (x i) + (EN - EJ - 34 * (↑CC / 100000000)) ≤ (molecule 34 17 nuclei).potential x
    choose W p q using fun i => pot2 H (x i) (n i)
    --> W : Fin 34 → ℝ;  p : ∀ (i : Fin 34), 0 < W i
    --> q : ∀ (i : Fin 34), VT (x i) - ↑CC / 100000000 + ∑ a ∈ range 7, ZZ a / ‖x i - pos a‖ ≤ ∑ a ∈ range 98, qq a * softCoulomb (1 / √(W i + vv a)) ‖x i - pos (a / 14)‖ - 1 / √(2 * Real.pi * W i)
    have O := (onsager_clouds x p (range 98) qq (fun a => pos (a/14)) fun a ha => (H.1 a (mem_range.1 ha)).2).trans (sum_le_sum fun i _ => sum_le_sum fun j hj => softCoulomb_le _ (norm_sub_pos_iff.2 (d i j (mem_Iio.1 hj).ne')))
    --> O : ∑ i, (∑ a ∈ range 98, qq a * softCoulomb (1 / √(W i + vv a)) ‖x i - pos (a / 14)‖ - 1 / √(2 * Real.pi * W i)) - (∑ a ∈ range 98, ∑ b ∈ range 98, qq a * softCoulomb (1 / √(vv a + vv b)) ‖pos (a / 14) - pos (b / 14)‖ * qq b) / 2 ≤ ∑ i, ∑ i_1 < i, 1 / ‖x i - x i_1‖
    have J a b : softCoulomb (1/√(vv a+vv b)) ‖pos (a/14)-pos (b/14)‖=JJ a b := by
      rw [softCoulomb_eq_boys,nsq]; /-> ⊢ 2 * (1 / √(vv a + vv b)) / √Real.pi * boys 0 ((1 / √(vv a + vv b)) ^ 2 * ∑ k, ((pos (a / 14)).ofLp k - (pos (b / 14)).ofLp k) ^ 2) = JJ a b -/ simp [JJ,pos,Fin.sum_univ_three,sum_range_succ]
    simp only [J] at O
    --> O : … - (∑ x ∈ range 98, ∑ x_1 ∈ range 98, qq x * JJ x x_1 * qq x_1) / 2 ≤ ∑ i, ∑ i_1 < i, 1 / ‖x i - x i_1‖
    have Q := sum_le_sum fun i (_ : i ∈ univ) => q i
    --> Q : ∑ i, (VT (x i) - ↑CC / 100000000 + ∑ a ∈ range 7, ZZ a / ‖x i - pos a‖) ≤ ∑ i, (∑ a ∈ range 98, qq a * softCoulomb (1 / √(W i + vv a)) ‖x i - pos (a / 14)‖ - 1 / √(2 * Real.pi * W i))
    simp only [molecule,coulomb,nsum,nrep,EJ,sum_sub_distrib,sum_add_distrib,sum_const,card_univ,Fintype.card_fin,nsmul_eq_mul,Nat.cast_ofNat] at O Q ⊢
    --> O : ∑ x_1, ∑ a ∈ range 98, qq a * softCoulomb (1 / √(W x_1 + vv a)) ‖x x_1 - pos (a / 14)‖ - ∑ x, 1 / √(2 * Real.pi * W x) - … ≤ ∑ i, ∑ i_1 < i, 1 / ‖x i - x i_1‖
    --> Q : ∑ x_1, VT (x x_1) - 34 * (↑CC / 100000000) + ∑ x_1, ∑ a ∈ range 7, ZZ a / ‖x x_1 - pos a‖ ≤ ∑ x_1, ∑ a ∈ range 98, qq a * softCoulomb (1 / √(W x_1 + vv a)) ‖x x_1 - pos (a / 14)‖ - ∑ x, 1 / √(2 * Real.pi * W x)
    --> ⊢ ∑ i, VT (x i) + (EN - (∑ a ∈ range 98, ∑ b ∈ range 98, qq a * JJ a b * qq b) / 2 - 34 * (↑CC / 100000000)) ≤ ∑ x_1, ∑ j < x_1, 1 / ‖x x_1 - x j‖ - ∑ x_1, ∑ a ∈ range 7, ZZ a / ‖x x_1 - pos a‖ + EN
    linarith only [O,Q]
  rw [integral_add (by fun_prop) (by fun_prop),integral_finsetSum _ fun k _ => i k,integral_const_mul] at B
  --> B : (∑ i, ∫ (a : Config 34), VT (a i) * u a ^ 2) + (EN - EJ - 34 * (↑CC / 100000000)) * ∫ (a : Fin 34 → Space), u a ^ 2 ≤ …
  rw [energy_eq w h.trial]
  --> ⊢ … ≤ ∑ i, (∫ (x : Config 34), gradSqOf i u x) / (2 * (molecule 34 17 nuclei).mass i) + ∫ (x : Fin 34 → Space), (molecule 34 17 nuclei).potential x * u x ^ 2
  simp only [show ∀ i, (molecule 34 17 nuclei).mass i=1 from fun _ => rfl,mul_one]
  --> ⊢ … ≤ ∑ x, (∫ (x_1 : Config 34), gradSqOf x u x_1) / 2 + …
  linarith only [A,B]
end
end

-- Module Main
theorem Facts.U (h : _root_.Facts) : U.Facts :=
  ⟨h.1, h.2.1, h.2.2.1, trivial⟩
theorem Facts.R (h : _root_.Facts) : R.Facts :=
  ⟨h.2.2.2.1, h.2.2.2.2.1, h.2.2.2.2.2.1, h.2.2.2.2.2.2.1, h.2.2.2.2.2.2.2.1, trivial⟩
theorem Facts.L (h : _root_.Facts) : L.Facts := …  -- left out, as it's much like another proof
section
lemma exto {a : Fin 17 → Space → ℝ} (h : AreOrbitals a) : ∃ b, QM.Orbitals 17 b ∧ a=fun i : Fin 17 => b i := by
  refine ⟨fun i => if h : i<17 then a ⟨i,h⟩ else 0,⟨fun i hi => ?_,fun i hi j hj => by simp [hi,hj,h.2]⟩,by simp⟩
  --> i : ℕ;  hi : i < 17  ⊢ QM.Trial (if h : i < 17 then a ⟨i, h⟩ else 0)
  simpa [hi] using (QM.Test.mk (h.1 ⟨i,hi⟩).1 (h.1 _).2).trial
lemma lower (H : L.Facts) (G : R.Facts) (E : ℝ) (h : ∃ a b : Fin 17 → Space → ℝ, AreOrbitals a ∧ AreOrbitals b ∧ E=hartreeFock nuclei a b) : -348.518 ≤ E := by
  obtain ⟨a,b,p,q,rfl⟩ := h
  --> a b : Fin 17 → Space → ℝ;  p : AreOrbitals a;  q : AreOrbitals b  ⊢ -348.518 ≤ hartreeFock nuclei a b
  obtain ⟨a,A,rfl⟩ := exto p
  --> a : ℕ → QM.Orbital;  A : QM.Orbitals 17 a;  p : AreOrbitals fun i => a ↑i
  --> ⊢ -348.518 ≤ hartreeFock nuclei (fun i => a ↑i) b
  obtain ⟨b,B,rfl⟩ := exto q
  --> b : ℕ → QM.Orbital;  B : QM.Orbitals 17 b;  q : AreOrbitals fun i => b ↑i
  --> ⊢ -348.518 ≤ hartreeFock nuclei (fun i => a ↑i) fun i => b ↑i
  obtain ⟨t,P,n⟩ := QM.occupy_spec (N:=34) A B rfl
  --> t : QM.Trial (QM.occupy 34 17 a b);  P : Pauli 17 (QM.occupy 34 17 a b)
  --> n : ∫ (x : QM.Config 34), QM.occupy 34 17 a b x ^ 2 = 1
  have := (many H G).admits (QM.regular_molecule ..).weight ((QM.smoothable_pauli 17).admits t P)
  --> this : (Numerics.EN - Numerics.EJ - 34 * (↑Numerics.CC / 100000000) - 2 * Numerics.TR) * ∫ (x : QM.Config 34), QM.occupy 34 17 a b x ^ 2 ≤ (molecule 34 17 nuclei).energy (QM.occupy 34 17 a b)
  rw [n,mul_one] at this
  --> this : … - 2 * Numerics.TR ≤ …
  rw [← hfe A B,EE,QM.form_self]
  --> ⊢ -348.518 ≤ (molecule 34 17 nuclei).energy (QM.occupy 34 17 a b)
  exact le_trans H.2.2.2.2.2.2.2.1 this
theorem main : Facts → Claim (-348.518) ∧ ¬Claim (-292.494) := by
  intro h
  --> h : Facts
  obtain ⟨b,B,l⟩ := upper h.U
  --> b : Fin 17 → Space → ℝ;  B : AreOrbitals b;  l : hartreeFock nuclei b b < -292.494
  unfold Claim quantity
  --> ⊢ -348.518 ≤ sInf {E | ∃ α β, AreOrbitals α ∧ AreOrbitals β ∧ E = hartreeFock nuclei α β} ∧ ¬-292.494 ≤ sInf {E | ∃ α β, AreOrbitals α ∧ AreOrbitals β ∧ E = hartreeFock nuclei α β}
  exact ⟨le_csInf ⟨_,b,b,B,B,rfl⟩ (lower h.L h.R),not_le.2 (csInf_lt_of_lt ⟨_,lower h.L h.R⟩ ⟨b,b,B,B,rfl⟩ l)⟩
end
```
